# Pd³⁹⁺: beta decay: bounds proved in Lean

## Problem

I want rigorous lower and upper bounds on the probability that a sudden change of nuclear charge, as in beta decay, leaves the electrons unexcited in the palladium ion Pd³⁹⁺. The charge of the nucleus goes from 46 to 47, and nothing else changes. The probability is the squared overlap of the lowest states of total spin 3/2 before and after. The Hamiltonian is the nonrelativistic Coulomb one, with a fixed point nucleus.

## Result

The exact value is between 0.97926 and 1.00000000000000000001. The bounds differ by 2.1% of the upper one.

## The claim in Lean 4

```lean
import Mathlib

open MeasureTheory

abbrev Space := EuclideanSpace ℝ (Fin 3)

/-- `N` quantum particles: their masses, their potential energy, and a condition on their wave function. -/
structure Particles (N : ℕ) where
  mass : Fin N → ℝ
  potential : (Fin N → Space) → ℝ
  Allowed : ((Fin N → Space) → ℝ) → Prop

def Particles.IsState {N : ℕ} (S : Particles N) (ψ : (Fin N → Space) → ℝ) : Prop :=
  ContDiff ℝ (⊤ : ℕ∞) ψ ∧ HasCompactSupport ψ ∧ S.Allowed ψ ∧ ∫ x, ψ x ^ 2 = 1

noncomputable def kinetic {N : ℕ} (mass : Fin N → ℝ) (ψ : (Fin N → Space) → ℝ)
    (x : Fin N → Space) : ℝ :=
  ∑ i, ∑ k, fderiv ℝ ψ x (Pi.single i (EuclideanSpace.single k 1)) ^ 2 / (2 * mass i)

noncomputable def Particles.energy {N : ℕ} (S : Particles N) (ψ : (Fin N → Space) → ℝ) : ℝ :=
  ∫ x, (kinetic S.mass ψ x + S.potential x * ψ x ^ 2)

noncomputable def Particles.groundEnergy {N : ℕ} (S : Particles N) : ℝ :=
  sInf (S.energy '' {ψ | S.IsState ψ})

/-- The Pauli principle for electrons, of which the first `up` have spin up and the rest spin down. -/
def Pauli {N : ℕ} (up : ℕ) (ψ : (Fin N → Space) → ℝ) : Prop :=
  ∀ i j : Fin N, i ≠ j → (i.val < up ↔ j.val < up) → ∀ x, ψ (x ∘ Equiv.swap i j) = -ψ x

/-- The Coulomb energy of electrons at `x`, among nuclei given as (charge, position). -/
noncomputable def coulomb {N : ℕ} (nuclei : List (ℝ × Space)) (x : Fin N → Space) : ℝ :=
  ∑ i, ((∑ j ∈ Finset.Iio i, 1 / ‖x i - x j‖) - (nuclei.map fun n => n.1 / ‖x i - n.2‖).sum)

/-- The Coulomb repulsion of the nuclei, with each pair counted once. -/
noncomputable def nuclearRepulsion : List (ℝ × Space) → ℝ
  | [] => 0
  | n :: rest => (rest.map fun m => n.1 * m.1 / ‖n.2 - m.2‖).sum + nuclearRepulsion rest

/-- `N` electrons, `up` of them with spin up, among fixed nuclei. -/
noncomputable def molecule (N up : ℕ) (nuclei : List (ℝ × Space)) : Particles N where
  mass _ := 1
  potential x := coulomb nuclei x + nuclearRepulsion nuclei
  Allowed := Pauli up

/-- The same particles, with a further condition on their wave function. -/
def Particles.restrict {N : ℕ} (S : Particles N) (P : ((Fin N → Space) → ℝ) → Prop) : Particles N :=
  { S with Allowed := fun ψ => S.Allowed ψ ∧ P ψ }

/-- The same particles, with `V` added to their potential energy. -/
def Particles.perturb {N : ℕ} (S : Particles N) (V : (Fin N → Space) → ℝ) : Particles N :=
  { S with potential := fun x => S.potential x + V x }

/-- The energy levels, by the min-max principle. They are counted from 0, with multiplicity. -/
noncomputable def Particles.level {N : ℕ} (S : Particles N) (k : ℕ) : ℝ :=
  sInf {E | ∃ ψ : Fin (k + 1) → (Fin N → Space) → ℝ, ∀ c : Fin (k + 1) → ℝ, ∑ a, c a ^ 2 = 1 →
    S.IsState (∑ a, c a • ψ a) ∧ S.energy (∑ a, c a • ψ a) ≤ E}

noncomputable def mean {N : ℕ} (f ψ : (Fin N → Space) → ℝ) : ℝ :=
  ∫ x, f x * ψ x ^ 2

/-- The value of `A` in the ground state, or its least value if there are several: the lower limit of
`A ψ` as the energy of `ψ` tends to the lowest. -/
noncomputable def Particles.groundValue {N : ℕ} (S : Particles N) (A : ((Fin N → Space) → ℝ) → ℝ) : ℝ :=
  sSup {a | ∃ ε > 0, ∀ ψ, S.IsState ψ → S.energy ψ ≤ S.groundEnergy + ε → a ≤ A ψ}

/-- Fock's condition that the spin can't be raised. With `Pauli up`, it makes the total spin exactly `up - N / 2`. -/
def PureSpin {N : ℕ} (up : ℕ) (ψ : (Fin N → Space) → ℝ) : Prop :=
  ∀ j : Fin N, up ≤ j.val → ∀ x, ψ x = ∑ i : Fin N with i.val < up, ψ (x ∘ Equiv.swap i j)

/-- The value of `A` between the lowest states of `S` and `T`: the lower limit of `A ψ φ` as the
energies of `ψ` and `φ` tend to the lowest. -/
noncomputable def transitionValue {N M : ℕ} (S : Particles N) (T : Particles M)
    (A : ((Fin N → Space) → ℝ) → ((Fin M → Space) → ℝ) → ℝ) : ℝ :=
  sSup {a | ∃ ε > 0, ∀ ψ φ, S.IsState ψ → T.IsState φ →
    S.energy ψ ≤ S.groundEnergy + ε → T.energy φ ≤ T.groundEnergy + ε → a ≤ A ψ φ}

noncomputable def nuclei : List (ℝ × Space) :=
  [(46, !₂[0, 0, 0])]

noncomputable def decayed : List (ℝ × Space) :=
  [(47, !₂[0, 0, 0])]

noncomputable def before : Particles 7 :=
  (molecule 7 5 nuclei).restrict fun ψ =>
    PureSpin 5 ψ

noncomputable def after : Particles 7 :=
  (molecule 7 5 decayed).restrict fun ψ =>
    PureSpin 5 ψ

noncomputable def quantity : ℝ :=
  transitionValue before after fun ψ φ =>
    (∫ x, φ x * ψ x) ^ 2

def Claim (bound : ℝ) : Prop :=
  bound ≤ quantity
```

## Numerical facts

These assertions were checked in ball arithmetic. The proof assumes them, as the proposition `Facts` about exact real numbers, with their definitions in the namespace `Numerics`. A body of `...` stands for an array in the certificate.

```python
# Left out here: 71 repetitive lines, which define qm_gauss_derivative, qm_gauss_coefficient, qm_boys_down, qm_hermite_coulomb, qm_expansion, qm_product, qm_overlap, qm_slopes, qm_triple, ex, pr, dn and more.

def FF(i:Nat,j:Nat,k:Nat,l:Nat)->Real: ...
def RH(i:Nat,j:Nat,k:Nat,l:Nat)->Real: ...
def Gd(i:Nat,j:Nat)->Real: ...
def G1(i:Nat,j:Nat,k:Nat)->Real: ...
def G2(i:Nat,j:Nat,k:Nat,l:Nat)->Real: ...
def G3(i:Nat,j:Nat,k:Nat,l:Nat)->Real: ...
def ka()->Real: ...
def hd(i:Nat)->Real: ...
def h1(i:Nat,j:Nat)->Real: ...
def wt(i:Nat,j:Nat)->Real: ...
def dl(i:Nat,j:Nat)->Real:
    return real(1) if i==j else real(0)
def al(a:Nat)->Real:
    return ex(pr(a,0))
def de(d:Nat)->Real:
    return ex(dn(d,0))+ex(dn(d,1))
def rad(n:Nat,a:Real,b:Real)->Real:
    return sqrt(pi)/2/sqrt(a)*exp((b/(2*sqrt(a)))**2)*(1-erf(b/(2*sqrt(a)))) if n==0 else ((1 if n==1 else (n-1)*rad(n-2,a,b))-b*rad(n-1,a,b))/(2*a)
@table(12,12,12)
def ang(i:Nat,j:Nat,k:Nat)->Real:
    return qm_overlap(1,0,i,0,0,0)*qm_overlap(1,0,j,0,0,0)*qm_overlap(1,0,k,0,0,0)
@table(20)
def rad1(n:Nat)->Real:
    return rad(n,1,0)
def mom(n:Nat,a:Real,b:Real,i:Nat,j:Nat,k:Nat)->Real:
    return (0 if ang(i,j,k)==0 else ang(i,j,k)*(rad(i+j+k+n,a,b)/rad1(i+j+k+2)))
@table(190,190)
def SS(a:Nat,b:Nat)->Real:
    return mom(2,al(a)+al(b),0,pr(a,1)+pr(b,1),pr(a,2)+pr(b,2),pr(a,3)+pr(b,3))
def tc(a:Nat,s:Nat)->Real:
    return -46 if s==0 else -real(pr(a,s))*(real(pr(a,s))-1)/2 if s<4 else -2*al(a)**2 if s<7 else al(a)*(2*real(pr(a,1)+pr(a,2)+pr(a,3))+3)-e0()
def tm(a:Nat,s:Nat,k:Nat)->Nat:
    return pr(a,k)-2 if s==k else pr(a,k)+2 if s==k+3 else pr(a,k)
def tk(s:Nat)->Nat:
    return 0 if s==0 else 1
@table(190,190)
def HH(a:Nat,b:Nat)->Real:
    return sum((tc(a,s)*mom(tk(s)+1,al(a)+al(b),0,tm(a,s,1)+pr(b,1),tm(a,s,2)+pr(b,2),tm(a,s,3)+pr(b,3))) for s in range(8))
@table(190,190)
def H2(a:Nat,b:Nat)->Real:
    return sum((sum((tc(a,s)*mom(tk(s)+tk(t),al(a)+al(b),0,tm(a,s,1)+tm(b,t,1),tm(a,s,2)+tm(b,t,2),tm(a,s,3)+tm(b,t,3))*tc(b,t)) for t in range(8))) for s in range(8))
@table(160,190)
def SC(i:Nat,p:Nat)->Real:
    return sum((SS(p,q)*C0(i,q)) for q in range(190))
@table(160,160)
def WW(i:Nat,j:Nat)->Real:
    return sum((C0(j,p)*SC(i,p)) for p in range(190))-sum((WW(k,j)*WW(k,i)/WW(k,k)) for k in range(i))
@table(160,190)
def UU(i:Nat,p:Nat)->Real:
    return (C0(i,p)-sum((WW(k,i)/sqrt(WW(k,k))*UU(k,p)) for k in range(i)))/sqrt(WW(i,i))
def cm(a:Nat,n:Nat,b:Real,i:Nat,j:Nat,k:Nat)->Real:
    return mom(n,al(a),b,pr(a,1)+i,pr(a,2)+j,pr(a,3)+k)
@table(5,190)
def XO(k:Nat,a:Nat)->Real:
    return sqrt(97336/pi)*cm(a,2,46,0,0,0) if k==0 else sqrt(12167/pi)*(cm(a,2,23,0,0,0)-23*cm(a,3,23,0,0,0)) if k==1 else sqrt(12167/pi)*23*cm(a,2,23,1 if k==2 else 0,1 if k==3 else 0,1 if k==4 else 0)
def w0(k:Nat)->Real:
    return 2116*4/9 if k==0 else 2116*5/72
def er(k:Nat)->Real:
    return 1-2*sum((gc(k,i)*sum((UU(i,a)*XO(k,a)) for a in range(190))) for i in range(160))+sum((gc(k,i)**2) for i in range(160))
@table(160,160)
def hg(i:Nat,j:Nat)->Real:
    return sum((1.00002*w0(k)*gc(k,i)*gc(k,j)) for k in range(5))
@table(5,160)
def dS(p:Nat,i:Nat)->Real:
    return sum((sum((UU(i,a)*SS(a,b)*dd(p,b)) for b in range(190))) for a in range(190))
@table(5,160)
def dH(p:Nat,i:Nat)->Real:
    return sum((sum((dd(p,a)*HH(a,b)*UU(i,b)) for b in range(190))) for a in range(190))
@table(5,5)
def dD(p:Nat,q:Nat)->Real:
    return sum((sum((dd(p,a)*HH(a,b)*dd(q,b)) for b in range(190))) for a in range(190))
@table(5)
def d2(p:Nat)->Real:
    return sum((sum((dd(p,a)*H2(a,b)*dd(p,b)) for b in range(190))) for a in range(190))
@table(5,160)
def gm(k:Nat,i:Nat)->Real:
    return gc(k,i)-(sum((gc(k,j)*dS(i,j)) for j in range(160)) if i<5 else 0)
@table(160,160)
def hm(i:Nat,j:Nat)->Real:
    return dl(i,j)-sum((1.00002*w0(k)*(gm(k,i)*gm(k,j))) for k in range(5))+((2*dH(i,j)-5*(d2(i)-sum((dH(i,a)**2) for a in range(160)))*dl(i,j)-(dD(i,j) if j<5 else 0)) if i<5 else 0)
@table(8536,9,9)
def EX(d:Nat,n:Nat,t:Nat)->Real:
    return qm_expansion(n,0,t,1/(2*de(d)),0,0)
@table(18)
def kk(t:Nat)->Real:
    return qm_gauss_coefficient(t,t//2,0)
@table(18,18,18)
def k3(t:Nat,u:Nat,v:Nat)->Real:
    return kk(t)*kk(u)*kk(v)/(2*real(t//2+u//2+v//2)+1)
@table(30)
def sg(n:Nat)->Real:
    return (-1)**n
def J0(m:Real,d:Nat,i:Nat,j:Nat,k:Nat,e:Nat,a:Nat,b:Nat,c:Nat)->Real:
    return sum(((0 if EX(d,i,t)==0 else EX(d,i,t)*(sum(((0 if EX(d,j,u)==0 else EX(d,j,u)*(sum(((0 if EX(d,k,v)==0 else EX(d,k,v)*(sum(((0 if EX(e,a,x)==0 else EX(e,a,x)*(sum(((0 if EX(e,b,y)==0 else EX(e,b,y)*(sum(((0 if EX(e,c,z)==0 else EX(e,c,z)*(sg(x+y+z)*(k3(t+x,u+y,v+z)*m**((t+x)//2+(u+y)//2+(v+z)//2))))) for z in range(c+1))))) for y in range(b+1))))) for x in range(a+1))))) for v in range(k+1))))) for u in range(j+1))))) for t in range(i+1))
def JJ(d:Nat,i:Nat,j:Nat,k:Nat,e:Nat,a:Nat,b:Nat,c:Nat)->Real:
    return 2*pi**2*sqrt(pi/(de(d)+de(e)))/(de(d)*de(e))*J0(-2*(de(d)*de(e)/(de(d)+de(e))),d,i,j,k,e,a,b,c) if (i+a)%2==0 and (j+b)%2==0 and (k+c)%2==0 else 0
def JS(d:Nat,i:Nat,j:Nat,k:Nat,e:Nat,a:Nat,b:Nat,c:Nat)->Real:
    return JJ(d,dn(d,2)+i,dn(d,3)+j,dn(d,4)+k,e,dn(e,2)+a,dn(e,3)+b,dn(e,4)+c)
def sa(s:Nat,k:Nat)->Nat:
    return s%3 if s//3==k else 0
def sb(s:Nat,k:Nat)->Nat:
    return 2-s%3 if s//3==k else 0
@table(8536,8536)
def RR(d:Nat,e:Nat)->Real:
    return sum(((-2 if s%3==1 else 1)*JS(d,sa(s,0),sa(s,1),sa(s,2),e,sb(s,0),sb(s,1),sb(s,2))) for s in range(9))
@table(25,160,190)
def F1(p:Nat,i:Nat,b:Nat)->Real:
    return sum((FF(p//5,p%5,i,j)*UU(j,b)) for j in range(160))
@table(25,190,190)
def FP(p:Nat,a:Nat,b:Nat)->Real:
    return sum((UU(i,a)*F1(p,i,b)) for i in range(160))
@table(25,190,190)
def nz(p:Nat,a:Nat,b:Nat)->Nat:
    return 0 if FP(p,a,b)==0 else 1
def pc(a:Nat,b:Nat)->Nat:
    return (pr(a,1)+pr(b,1))%2+2*((pr(a,2)+pr(b,2))%2)+4*((pr(a,3)+pr(b,3))%2)
def rep(p:Nat)->Nat:
    return 0 if p<2 else 32-p
@table(190,190,25)
def FT(a:Nat,b:Nat,p:Nat)->Real:
    return 0 if pc(a,b)!=pc(rep(p//5),rep(p%5)) else sum((sum((0 if nz(p,c,d)==0 else FP(p,c,d)*RR(ix(a,c),ix(b,d))) for d in range(190))) for c in range(190))
@table(25,25)
def RF(p:Nat,q:Nat)->Real:
    return sum((sum((FP(p,a,b)*FT(a,b,q)) for b in range(190))) for a in range(190))
@table(5,5,5,5)
def ER(i:Nat,j:Nat,k:Nat,l:Nat)->Real:
    return sum((sum(((0 if UU(i,a)*UU(j,b)==0 else UU(i,a)*UU(j,b)*(sum((sum(((0 if UU(k,c)*UU(l,d)==0 else UU(k,c)*UU(l,d)*(JS(ix(a,b),0,0,0,ix(c,d),0,0,0)))) for d in range(190))) for c in range(190))))) for b in range(190))) for a in range(190)) if (i==j and k==l) or (i==l and j==k) else 0
def E1(n:Nat)->Real:
    return sum((e0()+sum((sum((UU(i,a)*HH(a,b)*UU(i,b)) for b in range(190))) for a in range(190))) for i in range(n))
def EJ(n:Nat,m:Nat)->Real:
    return sum((sum((ER(i,i,j,j)) for j in range(m))) for i in range(n))
def EK(n:Nat)->Real:
    return sum((sum((ER(i,j,j,i)) for j in range(n))) for i in range(n))
def E2()->Real:
    return (EJ(5,5)-EK(5)+EJ(2,2)-EK(2)+EJ(5,2)+EJ(2,5))/2
@table(1024,10)
def bt(A:Nat,p:Nat)->Nat:
    return A//2**p%2
@table(1024,10)
def fl(A:Nat,p:Nat)->Nat:
    return A+2**p if bt(A,p)==0 else A-2**p
@table(1024)
def ko(A:Nat)->Nat:
    return 7-sum((bt(A,p)) for p in range(10))
def GG(p:Nat,q:Nat,a:Nat,b:Nat)->Real:
    return dl(p%2,a%2)*dl(q%2,b%2)*(FF(p//2,q//2,a//2,b//2)-((RH(p//2,q//2,a//2,b//2)/2 if b//2<5 else 0) if a//2<5 else 0))
def GD(p:Nat,q:Nat,a:Nat,b:Nat)->Real:
    return ((GG(p,q,a,b)-(dl(a,p)*dl(b,q)*Gd(p,q)+dl(b,q)*G1(p,q,a)+(G2(p,q,b,a) if b<10 else 0)+(0 if a<10 else 0 if b<10 else G3(p,q,a-10,b-10)))) if q<10 else 0) if p<10 else 0
def hp(a:Nat,b:Nat)->Real:
    return dl(a%2,b%2)*hm(a//2,b//2)+ka()*dl(a,b)-((hd(a)*dl(a,b)+h1(a,b)) if a<10 else 0)
def tt(z:Nat)->Real:
    return 1 if z==0 or z==2 else 1.3 if z==4 else 0.4 if z==5 else 46/47
def c1(z:Nat,p:Nat,A:Nat,m:Nat)->Real:
    return h1(p,m)+tt(z)*sum((G1(p,q,m)*bt(fl(A,p),q)) for q in range(10))
@table(7,10,1024)
def n1(z:Nat,p:Nat,A:Nat)->Real:
    return sqrt(sum((c1(z,p,A,10+m)**2) for m in range(310)))
@table(10,10,10)
def n2(p:Nat,q:Nat,r:Nat)->Real:
    return sqrt(sum((G2(p,q,r,10+m)**2) for m in range(310)))
@table(10,10)
def n3(p:Nat,q:Nat)->Real:
    return sqrt(sum((sum((G3(p,q,a,b)**2) for b in range(310))) for a in range(310)))
def sch(z:Nat,A:Nat,B:Nat,x:Real,y:Real)->Real:
    return (x+y)*wt(z,B)/wt(z,A)/2
def f2(p:Nat,q:Nat,A:Nat)->Nat:
    return fl(fl(A,p),q)
def f3(p:Nat,q:Nat,r:Nat,A:Nat)->Nat:
    return fl(f2(p,q,A),r)
def g2(p:Nat,q:Nat,A:Nat)->Real:
    return real(bt(fl(A,p),q))*bt(A,p)
def g3(p:Nat,q:Nat,r:Nat,A:Nat)->Real:
    return (1-real(bt(f2(p,q,A),r)))*g2(p,q,A)
def i1(z:Nat,p:Nat,m:Nat,A:Nat)->Real:
    return abs(c1(z,p,A,m))*bt(f2(p,m,A),m)*bt(A,p)
def o1(z:Nat,p:Nat,A:Nat)->Real:
    return n1(z,p,A)*sqrt(ko(fl(A,p)))*bt(A,p)
def i2(p:Nat,q:Nat,r:Nat,m:Nat,A:Nat)->Real:
    return abs(G2(p,q,r,m))*bt(fl(f3(p,q,r,A),m),m)*g3(p,q,r,A)
def o2(p:Nat,q:Nat,r:Nat,A:Nat)->Real:
    return n2(p,q,r)*sqrt(ko(f3(p,q,r,A)))*g3(p,q,r,A)
def o3(p:Nat,q:Nat,A:Nat)->Real:
    return n3(p,q)*sqrt(real(ko(f2(p,q,A))-1)*ko(f2(p,q,A)))*g2(p,q,A)
def L1(z:Nat,p:Nat,A:Nat)->Real:
    return sum((sch(z,A,f2(p,m,A),i1(z,p,m,A),i1(z,p,m,f2(p,m,A)))) for m in range(10))+sch(z,A,fl(A,p),o1(z,p,A),o1(z,p,fl(A,p)))
def L2(z:Nat,p:Nat,q:Nat,r:Nat,A:Nat)->Real:
    return sum((sch(z,A,fl(f3(p,q,r,A),m),i2(p,q,r,m,A),i2(p,q,r,m,fl(f3(p,q,r,A),m)))) for m in range(10))+sch(z,A,f3(p,q,r,A),o2(p,q,r,A),o2(p,q,r,f3(p,q,r,A)))
def L3(z:Nat,p:Nat,q:Nat,A:Nat)->Real:
    return sch(z,A,f2(p,q,A),o3(p,q,A),o3(p,q,f2(p,q,A)))
def LL(z:Nat,A:Nat)->Real:
    return sum((hd(p)*(-real(bt(A,p)))+L1(z,p,A)+tt(z)*sum((Gd(p,q)*(-g2(p,q,A))+sum((L2(z,p,q,r,A)) for r in range(10))+L3(z,p,q,A)) for q in range(10))) for p in range(10))

assert all((0<al(a)) for a in range(190))
assert all((0<WW(i,i)) for i in range(160))
assert all((all((((dn(ix(a,b),0)==pr(a,0) and dn(ix(a,b),1)==pr(b,0)) or (dn(ix(a,b),0)==pr(b,0) and dn(ix(a,b),1)==pr(a,0))) and dn(ix(a,b),2)==pr(a,1)+pr(b,1) and dn(ix(a,b),3)==pr(a,2)+pr(b,2) and dn(ix(a,b),4)==pr(a,3)+pr(b,3)) for b in range(190))) for a in range(190))
assert all((all((UU(i,a)==0 or pr(a,1)+pr(a,2)+pr(a,3)==(0 if i<2 else 1)) for a in range(190))) for i in range(5))
assert e0()<=show(-2116/18-sum((50001*w0(k)*er(k)) for k in range(5)))
assert show(E1(5)+E1(2))<=-3433.247
assert show(E2())<=190.028
assert all(all(all(nz(p,a,b)==0 or pc(a,b)==pc(rep(p//5),rep(p%5)) for b in range(190)) for a in range(190)) for p in range(25))

assert psd(25,lambda p,q:RH(p//5,p%5,q//5,q%5)-RF(p,q))
assert psd(320,lambda a,b:hp(a,b))
assert all((all((all((all((GD(p,q,a,b)+GD(q,p,b,a)==GD(q,p,a,b)+GD(p,q,b,a)) for b in range(320))) for a in range(320))) for q in range(10))) for p in range(10))
assert all((all((0<wt(z,A)) for A in range(1024))) for z in range(7))
assert 0<=ka()

def lev(z:Nat)->Real:
    return -3240.413 if z==0 else -3244.541 if z==1 else -3152.978 if z==2 else -3156.272 if z==3 else -3190.656 if z==4 else -3362.02 if z==5 else -3249.731 if z==6 else 0
assert all(all(2<bt(A,1)+bt(A,3)+bt(A,5)+bt(A,7)+bt(A,9) or (z<4 and A==351) or (1<z and (A==375 or A==471 or A==855)) or LL(z,A)<=7*(e0()-1-ka())-lev(z) for z in range(7)) for A in range(1024))
```

The certificate's arrays, by value or by size: ex: 28; pr: 190 × 4; dn: 8536 × 5; ix: 190 × 190; C0: 160 × 190; gc: 5 × 160; e0 = -117.62932993226113; dd: 5 × 190; FF: 5 × 5 × 160 × 160; RH: 5 × 5 × 5 × 5; Gd: 10 × 10; G1: 10 × 10 × 320; G2: 10 × 10 × 10 × 320; G3: 10 × 10 × 310 × 310; ka = 0.0; hd: 10; h1: 10 × 320; wt: 7 × 1024.

The calls to `show` printed:

```text
[-117.6273299544768688299431 +/- 9.25e-17]
[-3433.247271316529209555755 +/- 2.91e-22]
[190.0272032622025163018125 +/- 1.29e-24]
```

## Proof

Comments that start with `-->` or `/->` are Lean's own output: what is new in the first goal and its hypotheses before the next tactic, apart from very long entries. In them, … is a subterm that hasn't changed since that goal or hypothesis was last shown.

```lean
-- Left out here: 1372 repetitive declarations (Config, unit, unitOf, …, admits_confined).
section
noncomputable section
open QM Numerics Finset
open Real
lemma lz (a b:ℝ) [Decidable (a=0)] : (if a=0 then 0 else a*b)=a*b := by split <;> simp [*]
def ri (n:ℕ) (a b:ℝ) := ∫r in Set.Ioi (0:ℝ),r^n*exp (-a*r^2-b*r)
lemma rint (n:ℕ) {a b:ℝ} (ha:0<a) (hb:0≤b) : IntegrableOn (fun r:ℝ=>r^n*exp (-a*r^2-b*r)) (Set.Ioi 0) := by
  refine (integrableOn_rpow_mul_exp_neg_mul_sq ha (s:=n) (by linarith [n.cast_nonneg (α:=ℝ)])).mono' (Continuous.aestronglyMeasurable (by fun_prop)) ?_
  --> ⊢ ∀ᵐ (a_1 : ℝ) ∂volume.restrict (Set.Ioi 0), ‖a_1 ^ n * rexp (-a * a_1 ^ 2 - b * a_1)‖ ≤ a_1 ^ ↑n * rexp (-a * a_1 ^ 2)
  filter_upwards [ae_restrict_mem measurableSet_Ioi] with r (hr:0<r)
  --> r : ℝ;  hr : 0 < r  ⊢ ‖r ^ n * rexp (-a * r ^ 2 - b * r)‖ ≤ r ^ ↑n * rexp (-a * r ^ 2)
  rw [norm_of_nonneg (by positivity),rpow_natCast]; gcongr; /-> ⊢ -a * r ^ 2 - b * r ≤ -a * r ^ 2 -/ nlinarith
lemma rrec (n:ℕ) {a b:ℝ} (ha:0<a) (hb:0≤b) : n*ri (n-1) a b-2*a*ri (n+1) a b-b*ri n a b= -0^n := by
  have I (n) (c:ℝ) := (rint n ha hb).const_mul c
  --> I : ∀ (n : ℕ) (c : ℝ), Integrable (fun x => c * (x ^ n * rexp (-a * x ^ 2 - b * x))) (volume.restrict (Set.Ioi 0))
  have D (r:ℝ) : HasDerivAt (fun r=>r^n*exp (-a*r^2-b*r)) (n*(r^(n-1)*exp (-a*r^2-b*r))-2*a*(r^(n+1)*exp (-a*r^2-b*r))-b*(r^n*exp (-a*r^2-b*r))) r :=
    ((hasDerivAt_pow n r).mul (((hasDerivAt_pow 2 r).const_mul (-a)).sub ((hasDerivAt_id r).const_mul b)).exp).congr_deriv (by simp; /-> r : ℝ  ⊢ ↑n * r ^ (n - 1) * rexp (-(a * r ^ 2) - b * r) + r ^ n * (rexp (-(a * r ^ 2) - b * r) * (-(a * (2 * r)) - b)) = ↑n * (r ^ (n - 1) * rexp (-(a * r ^ 2) - b * r)) - 2 * a * (r ^ (n + 1) * rexp (-(a * r ^ 2) - b * r)) - b * (r ^ n * rexp (-(a * r ^ 2) - b * r)) -/ ring)
  have J := ((I (n-1) n).sub (I (n+1) (2*a))).sub (I n b)
  --> J : Integrable (((fun x => ↑n * (x ^ (n - 1) * rexp (-a * x ^ 2 - b * x))) - fun x => 2 * a * (x ^ (n + 1) * rexp (-a * x ^ 2 - b * x))) - fun x => b * (x ^ n * rexp (-a * x ^ 2 - b * x))) (volume.restrict (Set.Ioi 0))
  have := integral_Ioi_of_hasDerivAt_of_tendsto' (fun r _=>D r) J (tendsto_zero_of_hasDerivAt_of_integrableOn_Ioi (fun r _=>D r) J (rint n ha hb))
  --> this : ∫ (x : ℝ) in Set.Ioi 0, ↑n * (x ^ (n - 1) * rexp (-a * x ^ 2 - b * x)) - 2 * a * (x ^ (n + 1) * rexp (-a * x ^ 2 - b * x)) - b * (x ^ n * rexp (-a * x ^ 2 - b * x)) = 0 - 0 ^ n * rexp (-a * 0 ^ 2 - b * 0)
  rw [integral_sub (by exact (I _ _).sub (I _ _)) (I _ _),integral_sub (I _ _) (I _ _)] at this
  --> this : ((∫ (a_1 : ℝ) in Set.Ioi 0, ↑n * (a_1 ^ (n - 1) * rexp (-a * a_1 ^ 2 - b * a_1))) - ∫ (a_1 : ℝ) in Set.Ioi 0, 2 * a * (a_1 ^ (n + 1) * rexp (-a * a_1 ^ 2 - b * a_1))) - ∫ (a_1 : ℝ) in Set.Ioi 0, b * (a_1 ^ n * rexp (-a * a_1 ^ 2 - b * a_1)) = …
  simpa [integral_const_mul,ri] using this
lemma ri0 {a:ℝ} (b) (ha:0<a) : ri 0 a b=rad 0 a b := by
  obtain ⟨s,hs,rfl⟩ : ∃s>0,a=s^2 := ⟨√a,by positivity,(sq_sqrt ha.le).symm⟩
  --> ⊢ ri 0 (s ^ 2) b = rad 0 (s ^ 2) b
  obtain ⟨c,rfl⟩ : ∃c,b=c*(2*s) := ⟨b/(2*s),by field_simp⟩
  --> ⊢ ri 0 (s ^ 2) (c * (2 * s)) = rad 0 (s ^ 2) (c * (2 * s))
  have I : Integrable fun x:ℝ=>exp (-x^2) := by simpa using integrable_exp_neg_mul_sq one_pos
  have A := intervalIntegral.integral_interval_add_Ioi (a:=0) (b:=c) I.integrableOn I.integrableOn
  --> A : (∫ (x : ℝ) in 0..c, rexp (-x ^ 2)) + ∫ (x : ℝ) in Set.Ioi c, rexp (-x ^ 2) ∂volume = ∫ (x : ℝ) in Set.Ioi 0, rexp (-x ^ 2) ∂volume
  have B : ∫x in Set.Ioi (0:ℝ),exp (-x^2)=√π/2 := by simpa using integral_gaussian_Ioi 1
  have C : ∫x in Set.Ioi (0:ℝ),exp (-(x+c)^2)=∫x in Set.Ioi c,exp (-x^2) := by
    simpa using (measurePreserving_add_right volume c).setIntegral_preimage_emb (measurableEmbedding_addRight c) (fun x=>exp (-x^2)) (Set.Ioi c)
  have E (r:ℝ) : r^0*exp (-s^2*r^2-c*(2*s)*r)=exp (c^2)*exp (-(s*r+c)^2) := by rw [←exp_add]; /-> ⊢ r ^ 0 * rexp (-s ^ 2 * r ^ 2 - c * (2 * s) * r) = rexp (c ^ 2 + -(s * r + c) ^ 2) -/ ring_nf
  rw [rad]; simp only [ri,E,integral_const_mul]
  --> ⊢ rexp (c ^ 2) * ∫ (a : ℝ) in Set.Ioi 0, rexp (-(s * a + c) ^ 2) = if True then √π / 2 / √(s ^ 2) * rexp ((c * (2 * s) / (2 * √(s ^ 2))) ^ 2) * (1 - erf (c * (2 * s) / (2 * √(s ^ 2)))) else ((if 0 = 1 then 1 else ↑(0 - 1) * rad (0 - 2) (s ^ 2) (c * (2 * s))) - c * (2 * s) * rad (0 - 1) (s ^ 2) (c * (2 * s))) / (2 * s ^ 2)
  rw [integral_comp_mul_left_Ioi (fun x=>exp (-(x+c)^2)) 0 hs,mul_zero,C,eq_sub_of_add_eq' A,B]
  --> ⊢ rexp (c ^ 2) * s⁻¹ • (√π / 2 - ∫ (x : ℝ) in 0..c, rexp (-x ^ 2)) = …
  simp [sqrt_sq hs.le,hs.ne',erf]; field_simp
lemma rieq (n) {a b:ℝ} (ha:0<a) (hb:0≤b) : ri n a b=rad n a b := by
  induction n using Nat.twoStepInduction with
  --> ⊢ ri 0 a b = rad 0 a b
  | zero=>exact ri0 b ha
  --> ⊢ ri 1 a b = rad 1 a b
  | one=>have:=rrec 0 ha hb; rw [rad]; simp [←ri0 b ha] at this ⊢; field_simp; /-> this : -(2 * a * ri 1 a b) - b * ri 0 a b = -1  ⊢ ri 1 a b * 2 * a = 1 - b * ri 0 a b -/ linarith
  --> h : ri n a b = rad n a b;  g : ri (n + 1) a b = rad (n + 1) a b  ⊢ ri (n + 2) a b = rad (n + 2) a b
  | more n h g=>have:=rrec (n+1) ha hb; rw [rad]; simp [←h,←g] at this ⊢; field_simp; /-> this : (↑n + 1) * ri n a b - 2 * a * ri (n + 1 + 1) a b - b * ri (n + 1) a b = 0  ⊢ ri (n + 2) a b * 2 * a = (↑n + 1) * ri n a b - b * ri (n + 1) a b -/ linarith
abbrev me (a:ℝ) (i j k:ℕ) := gto a 0 ![i,j,k]
lemma meq (a i j k) (x:Space) : me a i j k x=x 0^i*x 1^j*x 2^k*exp (-a*‖x‖^2) := by simp [gto,Fin.prod_univ_three]
lemma memul (a i j k b p q r x) : me a i j k x*me b p q r x=me (a+b) (i+p) (j+q) (k+r) x := by
  simp only [meq,neg_add,add_mul,exp_add]; /-> ⊢ x.ofLp 0 ^ i * x.ofLp 1 ^ j * x.ofLp 2 ^ k * rexp (-a * ‖x‖ ^ 2) * (x.ofLp 0 ^ p * x.ofLp 1 ^ q * x.ofLp 2 ^ r * rexp (-b * ‖x‖ ^ 2)) = x.ofLp 0 ^ (i + p) * x.ofLp 1 ^ (j + q) * x.ofLp 2 ^ (k + r) * (rexp (-a * ‖x‖ ^ 2) * rexp (-b * ‖x‖ ^ 2)) -/ ring
lemma polar {f:Space→ℝ} {n a b i j k} (hf:Integrable f) (h:∀x,x≠0→f x=me a i j k x*exp (-b*‖x‖)*‖x‖^n/‖x‖^2) : ∫x,f x=(∫w,w 0^i*w 1^j*w 2^k ∂solidAngle)*ri (i+j+k+n) a b := by
  rw [integral_radius_solidAngle hf,ri,←integral_const_mul]
  --> ⊢ ∫ (r : ℝ) in Set.Ioi 0, r ^ 2 * ∫ (ω : Space), f (r • ω) ∂solidAngle = ∫ (a_1 : ℝ) in Set.Ioi 0, … * (a_1 ^ (i + j + k + n) * rexp (-a * a_1 ^ 2 - b * a_1))
  refine setIntegral_congr_fun measurableSet_Ioi fun r (hr:0<r)=>?_
  --> r : ℝ;  hr : 0 < r  ⊢ … = … * (r ^ (i + j + k + n) * rexp (-a * r ^ 2 - b * r))
  rw [←integral_const_mul,←integral_mul_const]
  --> ⊢ ∫ (a : Space), r ^ 2 * f (r • a) ∂solidAngle = ∫ (a_1 : Space), a_1.ofLp 0 ^ i * a_1.ofLp 1 ^ j * a_1.ofLp 2 ^ k * … ∂solidAngle
  refine solidAngle_congr fun w hw=>?_
  --> w : Space;  hw : ‖w‖ = 1  ⊢ r ^ 2 * f (r • w) = w.ofLp 0 ^ i * w.ofLp 1 ^ j * w.ofLp 2 ^ k * …
  have : ‖r•w‖=r := by simp [norm_smul,hw,hr.le]
  rw [h _ (norm_pos_iff.1 (by linarith)),meq,this,sub_eq_add_neg,exp_add]
  --> ⊢ r ^ 2 * ((r • w).ofLp 0 ^ i * (r • w).ofLp 1 ^ j * (r • w).ofLp 2 ^ k * rexp (-a * r ^ 2) * rexp (-b * r) * r ^ n / r ^ 2) = … * (r ^ (i + j + k + n) * (rexp (-a * r ^ 2) * rexp (-(b * r))))
  simp; field_simp; /-> ⊢ (r * w.ofLp 0) ^ i * (r * w.ofLp 1) ^ j * (r * w.ofLp 2) ^ k * r ^ n = … * r ^ (i + j + k + n) -/ ring
lemma momeq {f:Space→ℝ} {n a b i j k} (ha:0<a) (hb:0≤b) (hf:Integrable f) (h:∀x,‖x‖≠0→f x=me a i j k x*exp (-b*‖x‖)*‖x‖^n/‖x‖^2) : ∫x,f x=mom n a b i j k := by
  have A := polar (f:=me 1 i j k) (n:=2) (a:=1) (b:=0) (i:=i) (j:=j) (k:=k) (by fun_prop (disch:=positivity)) (fun x hx=>by simp [hx])
  --> A : ∫ (x : Space), me 1 i j k x = (∫ (w : Space), w.ofLp 0 ^ i * w.ofLp 1 ^ j * w.ofLp 2 ^ k ∂solidAngle) * ri (i + j + k + 2) 1 0
  have B : ∫x,me 1 i j k x=ang i j k := by
    simpa [gto,ang,Fin.prod_univ_three] using gto_overlap (a:=1) (b:=0) (A:=0) (B:=0) (l:=![i,j,k]) (m:=0) (by simp)
  have C : 0<ri (i+j+k+2) 1 0 := by
    have := integral_rpow_mul_exp_neg_rpow (p:=2) (q:=(i+j+k+2:ℕ)) two_pos (neg_one_lt_zero.trans_le (by positivity))
    --> this : ∫ (x : ℝ) in Set.Ioi 0, x ^ ↑(i + j + k + 2) * rexp (-x ^ 2) = 1 / 2 * Gamma ((↑(i + j + k + 2) + 1) / 2)
    simp only [rpow_natCast,rpow_two] at this
    --> this : ∫ (x : ℝ) in Set.Ioi 0, x ^ (i + j + k + 2) * rexp (-x ^ 2) = 1 / 2 * Gamma ((↑(i + j + k + 2) + 1) / 2)
    simp only [ri,neg_one_mul,zero_mul,sub_zero,this]; /-> ⊢ 0 < 1 / 2 * Gamma ((↑(i + j + k + 2) + 1) / 2) -/ positivity
  rw [polar hf fun x hx=>h x (by simpa),mom,lz,rad1,←rieq _ ha hb,←rieq _ one_pos le_rfl,←B,A]; /-> ⊢ (∫ (w : Space), w.ofLp 0 ^ i * w.ofLp 1 ^ j * w.ofLp 2 ^ k ∂solidAngle) * ri (i + j + k + n) a b = (∫ (w : Space), w.ofLp 0 ^ i * w.ofLp 1 ^ j * w.ofLp 2 ^ k ∂solidAngle) * ri (i + j + k + 2) 1 0 * (ri (i + j + k + n) a b / ri (i + j + k + 2) 1 0) -/ field_simp
lemma gc0 (n t:ℕ) (h:t≠2*n) : qm_gauss_coefficient t n 0=0 := by
  induction n generalizing t with
  | zero=>rw [qm_gauss_coefficient]; simp; omega
  | succ n ih=>
    rw [qm_gauss_coefficient]
    by_cases g:t-1=0
    · simp [g]
    · simp [ih (t-2) (by omega)]
lemma hc0 (p l) : hermiteCoulomb 0 p l 0=k3 (l 0) (l 1) (l 2)*(-2*p)^(l 0/2+l 1/2+l 2/2) := by
  have (t) (f:ℕ→ℝ) : ∑i∈range (t+1),qm_gauss_coefficient t i 0*f i=kk t*f (t/2) :=
    sum_eq_single_of_mem (t/2) (by simp; omega) fun i _ h=>by rw [gc0 _ _ (by omega),zero_mul]
  rw [hermiteCoulomb_eq_sum]; simp only [PiLp.zero_apply,this]; simp [boys_at_zero,k3]; /-> ⊢ kk (l 0) * (kk (l 1) * (kk (l 2) * ((-(2 * p)) ^ (l 0 / 2 + l 1 / 2 + l 2 / 2) * (2 * (↑(l 0 / 2) + ↑(l 1 / 2) + ↑(l 2 / 2)) + 1)⁻¹))) = kk (l 0) * kk (l 1) * kk (l 2) / (2 * (↑(l 0 / 2) + ↑(l 1 / 2) + ↑(l 2 / 2)) + 1) * (-(2 * p)) ^ (l 0 / 2 + l 1 / 2 + l 2 / 2) -/ ring
lemma ex0 (d i t) (h:(i+t)%2=1) : EX d i t=0 := by
  unfold EX
  --> ⊢ qm_expansion i 0 t (1 / (2 * de d)) 0 0 = 0
  induction i generalizing t with
  --> h : (0 + t) % 2 = 1  ⊢ qm_expansion 0 0 t (1 / (2 * de d)) 0 0 = 0
  | zero=>rw [qm_expansion]; simp; omega
  | succ i ih=>
    --> ih : ∀ (t : ℕ), (i + t) % 2 = 1 → qm_expansion i 0 t (1 / (2 * de d)) 0 0 = 0
    --> h : (i + 1 + t) % 2 = 1  ⊢ qm_expansion (i + 1) 0 t (1 / (2 * de d)) 0 0 = 0
    rw [qm_expansion]; simp only [Nat.add_sub_cancel,ih (t+1) (by omega)]
    by_cases g:t=0
    --> g : t = 0  ⊢ (long)
    · simp [g]
    --> g : ¬t = 0  ⊢ (long)
    · rw [ih (t-1) (by omega)]; /-> ⊢ (if i + 1 + 0 < t then 0 else if i + 1 > 0 then (if t = 0 then 0 else 1 / (2 * de d) * 0) + 0 * qm_expansion i 0 t (1 / (2 * de d)) 0 0 + ↑(t + 1) * 0 else if 0 > 0 then (if t = 0 then 0 else 1 / (2 * de d) * qm_expansion (i + 1) (0 - 1) (t - 1) (1 / (2 * de d)) 0 0) + 0 * qm_expansion (i + 1) (0 - 1) t (1 / (2 * de d)) 0 0 + ↑(t + 1) * qm_expansion (i + 1) (0 - 1) (t + 1) (1 / (2 * de d)) 0 0 else 1) = 0 -/ simp
lemma JJeq {d e} (hd:0<de d) (he:0<de e) (i j k a b c) : ∫x,∫y,me (de d) i j k x*me (de e) a b c y/‖x-y‖=JJ d i j k e a b c := by
  have H := gto_repulsion (a:=de d) (b:=0) (c:=de e) (d:=0) (A:=0) (B:=0) (C:=0) (D:=0) (l:=![i,j,k]) (m:=0) (n:=![a,b,c]) (o:=0) (by simpa) (by simpa)
  have A (x) : gto 0 0 0 x=1 := by simp [gto]
  have B (a) : productCentre a 0 0 0=0 := by ext; /-> i✝ : Fin 3  ⊢ (productCentre a 0 0 0).ofLp i✝ = WithLp.ofLp 0 i✝ -/ simp [productCentre]
  have C (d i t) : qm_product (de d) 0 i 0 0 0 t=EX d i t := by simp [qm_product,EX]
  simp only [A,B,mul_one,add_zero,sub_self,hc0,hermiteSum,PiLp.zero_apply,Pi.zero_apply,C] at H
  rw [JJ,ite_eq_left_iff.2]
  --> ⊢ … = 2 * π ^ 2 * √(π / (de d + de e)) / (de d * de e) * J0 (-2 * (de d * de e / (de d + de e))) d i j k e a b c
  · simp only [J0,lz]; /-> ⊢ … = … * ∑ x ∈ range (i + 1), EX d i x * ∑ x_1 ∈ range (j + 1), EX d j x_1 * ∑ x_2 ∈ range (k + 1), EX d k x_2 * ∑ x_3 ∈ range (a + 1), EX e a x_3 * ∑ x_4 ∈ range (b + 1), EX e b x_4 * ∑ x_5 ∈ range (c + 1), EX e c x_5 * (sg (x_3 + x_4 + x_5) * (k3 (x + x_3) (x_1 + x_4) (x_2 + x_5) * … ^ ((x + x_3) / 2 + (x_1 + x_4) / 2 + (x_2 + x_5) / 2))) -/ exact H
  --> ⊢ ¬((i + a) % 2 = 0 ∧ (j + b) % 2 = 0 ∧ (k + c) % 2 = 0) → 0 = 2 * π ^ 2 * √(π / (de d + de e)) / (de d * de e) * J0 (-2 * (de d * de e / (de d + de e))) d i j k e a b c
  intro h
  --> h : ¬((i + a) % 2 = 0 ∧ (j + b) % 2 = 0 ∧ (k + c) % 2 = 0)
  have Z (d i) (f:ℕ→ℝ) (h:∀t,(i+t)%2=0→f t=0) : ∑t∈range (i+1),EX d i t*f t=0 := sum_eq_zero fun t _=>by
    --> hd : 0 < de d✝;  h✝ : ¬((i✝ + a) % 2 = 0 ∧ (j + b) % 2 = 0 ∧ (k + c) % 2 = 0);  f : ℕ → ℝ
    --> h : ∀ (t : ℕ), (i + t) % 2 = 0 → f t = 0;  t : ℕ;  x✝ : t ∈ range (i + 1)  ⊢ EX d i t * f t = 0
    rcases Nat.mod_two_eq_zero_or_one (i+t) with g|g
    --> g : (i + t) % 2 = 0
    · simp [h t g]
    --> g : (i + t) % 2 = 1
    · simp [ex0 d i t g]
  refine (mul_eq_zero_of_right _ ?_).symm
  --> ⊢ J0 (-2 * (de d * de e / (de d + de e))) d i j k e a b c = 0
  simp only [J0,lz]
  --> ⊢ ∑ x ∈ range (i + 1), EX d i x * ∑ x_1 ∈ range (j + 1), EX d j x_1 * ∑ x_2 ∈ range (k + 1), EX d k x_2 * ∑ x_3 ∈ range (a + 1), EX e a x_3 * ∑ x_4 ∈ range (b + 1), EX e b x_4 * ∑ x_5 ∈ range (c + 1), EX e c x_5 * (sg (x_3 + x_4 + x_5) * (k3 (x + x_3) (x_1 + x_4) (x_2 + x_5) * … ^ ((x + x_3) / 2 + (x_1 + x_4) / 2 + (x_2 + x_5) / 2))) = 0
  refine Z _ _ _ fun t _=>Z _ _ _ fun u _=>Z _ _ _ fun v _=>Z _ _ _ fun x _=>Z _ _ _ fun y _=>Z _ _ _ fun z _=>?_
  --> t : ℕ;  x✝⁵ : (i + t) % 2 = 0;  u : ℕ;  x✝⁴ : (j + u) % 2 = 0;  v : ℕ;  x✝³ : (k + v) % 2 = 0;  x : ℕ
  --> x✝² : (a + x) % 2 = 0;  y : ℕ;  x✝¹ : (b + y) % 2 = 0;  z : ℕ;  x✝ : (c + z) % 2 = 0
  --> ⊢ sg (x + y + z) * (k3 (t + x) (u + y) (v + z) * … ^ ((t + x) / 2 + (u + y) / 2 + (v + z) / 2)) = 0
  have : t+x≠2*((t+x)/2) ∨ u+y≠2*((u+y)/2) ∨ v+z≠2*((v+z)/2) := by omega
  rcases this with g|g|g <;> simp [k3,kk,gc0 _ _ g]
lemma int2 {f:Config 2→ℝ} (h:Integrable f) : ∫x,f x=∫x,∫y,f ![x,y] := by
  have m := (volume_preserving_finTwoArrow Space).symm
  rw [←m.integral_comp']
  exact integral_prod _ ((m.integrable_comp_emb (MeasurableEquiv.measurableEmbedding _)).2 h)
end
end

-- Module NB
def NB.Facts : Prop :=
  (∀ «a» : ℕ, «a» < (190 : ℕ) → ((0 : ℝ) < (Numerics.«al» «a»))) ∧
  (∀ «i» : ℕ, «i» < (160 : ℕ) → ((0 : ℝ) < (Numerics.«WW» «i» «i»))) ∧
  (∀ «a» : ℕ, «a» < (190 : ℕ) → (∀ «b» : ℕ, «b» < (190 : ℕ) → (((((Numerics.«dn» (Numerics.«ix» «a» «b») (0 : ℕ)) = (Numerics.«pr» «a» (0 … (the rest restates the numerics in Lean)
section

end

-- Module One
section
noncomputable section
open QM Numerics Finset
set_option maxHeartbeats 1000000
open Real
def bb (a:ℕ) := me (al a) (pr a 1) (pr a 2) (pr a 3)
def ph := combine 190 bb UU
def dv := combine 190 bb dd
def vv (x:Space) : ℝ := -46/‖x‖-e0
@[fun_prop] lemma wi : Weight₂ fun x:Space=>1/‖x‖ := by
  simpa using (by fun_prop : Weight₂ fun x:Space=>1/‖x-0‖)
lemma wv0 : Weight fun x:Space=> -46/‖x‖ := by fun_prop
lemma wv : Weight vv := by unfold vv; fun_prop
lemma shift {f} (h:Trial f) : form₁ vv f f=form₁ (fun x=> -46/‖x‖) f f-e0*∫x,f x^2 := by
  rw [form₁_self wv h,form₁_self wv0 h]
  --> ⊢ (∫ (x : Space), gradSq f x) / 2 + ∫ (x : Space), vv x * f x ^ 2 = ((∫ (x : Space), gradSq f x) / 2 + ∫ (x : Space), -46 / ‖x‖ * f x ^ 2) - e0 * ∫ (x : Space), f x ^ 2
  simp (disch:=fun_prop) only [vv,sub_mul,integral_sub,integral_const_mul]; /-> ⊢ (∫ (x : Space), gradSq f x) / 2 + ((∫ (a : Space), -46 / ‖a‖ * f a ^ 2) - e0 * ∫ (a : Space), f a ^ 2) = … - e0 * ∫ (a : Space), f a ^ 2 -/ ring
def tf (a s:ℕ) (x:Space) := (if s=0 then 1/‖x‖ else 1)*me (al a) (tm a s 1) (tm a s 2) (tm a s 3) x
def hb (a:ℕ) (x:Space) := ∑s∈range 8,tc a s*tf a s x
def qn (k:ℕ) : ℕ×ℤ×ℕ := if k<2 then (0,0,k) else (1,if k=2 then 1 else if k=3 then -1 else 0,0)
def ch (k:ℕ) := hydrogenState 46 (qn k)
lemma qm : ∀k<5,qn k∈hydrogenShells 2 := by decide +kernel
lemma cht {k} (h:k<5) : Trial (ch k) := trial_hydrogenState (by norm_num) (qm k h)
lemma ch1 (x) : ch 1 x=√(12167/π)*((1-23*‖x‖)*exp (-23*‖x‖)) := by
  have : √(12167/π)=√46*46*√(1/2)*√(1/(4*π)) := by
    rw [←sq_eq_sq₀ (by positivity) (by positivity)]; simp (disch:=positivity) only [mul_pow,sq_sqrt]; /-> ⊢ 12167 / π = 46 * 46 ^ 2 * (1 / 2) * (1 / (4 * π)) -/ ring
  rw [this,ch,hydrogenState,show qn 1=(0,0,1) from rfl,sturmian_eq (by simp)]
  --> ⊢ √46 / (↑(0, 0, 1).2.2 + ↑(0, 0, 1).1 + 1) * ((2 * (46 / (↑(0, 0, 1).2.2 + ↑(0, 0, 1).1 + 1))) ^ (0 + 1) * √(↑(Nat.factorial 1) / ↑(1 + 2 * 0 + 1).factorial) * laguerre 1 (2 * 0 + 1) (2 * (46 / (↑(0, 0, 1).2.2 + ↑(0, 0, 1).1 + 1)) * ‖x‖) * solidHarmonic 0 0 x * rexp (-(46 / (↑(0, 0, 1).2.2 + ↑(0, 0, 1).1 + 1)) * ‖x‖)) = √46 * 46 * √(1 / 2) * √(1 / (4 * π)) * ((1 - 23 * ‖x‖) * rexp (-23 * ‖x‖))
  norm_num [laguerre,solidHarmonic,legendreFactor,sum_range_succ]; /-> ⊢ √46 / 2 * (46 * (√2)⁻¹ * (2 + -(46 * ‖x‖)) * ((√π)⁻¹ * (1 / 2)) * rexp (-(23 * ‖x‖))) = √46 * 46 * (√2)⁻¹ * ((√π)⁻¹ * (1 / 2)) * ((1 - 23 * ‖x‖) * rexp (-(23 * ‖x‖))) -/ ring
lemma ch2 (k:Fin 3) (x:Space) : ch (k+2) x=√(12167/π)*23*(x k*exp (-23*‖x‖)) := by
  have : √(12167/π)=√46*46*√(1/6)*√(3/(4*π)) := by
    rw [←sq_eq_sq₀ (by positivity) (by positivity)]; simp (disch:=positivity) only [mul_pow,sq_sqrt]; /-> ⊢ 12167 / π = 46 * 46 ^ 2 * (1 / 6) * (3 / (4 * π)) -/ ring
  have e : 2*π*2=4*π := by ring
  rw [this,ch,hydrogenState,qn,if_neg (by omega),sturmian_eq (by split_ifs <;> simp)]
  rcases (by omega : k=0∨k=1∨k=2) with rfl|rfl|rfl <;> norm_num [laguerre,solidHarmonic,legendreFactor,Nat.factorial,e] <;> ring
abbrev L₂ (f:Space→ℝ) := MemLp f 2 volume
lemma im {f g} (h:L₂ f) (k:L₂ g) : Integrable fun x=>f x*g x := h.integrable_mul k
lemma ls {n} {f:ℕ→Space→ℝ} (h:∀i<n,L₂ (f i)) (c:ℕ→ℝ) : L₂ fun x=>∑i∈range n,c i*f i x := memLp_finsetSum _ fun i hi=>(h i (mem_range.1 hi)).const_mul _
lemma is1 {n g} {f:ℕ→Space→ℝ} (h:∀i<n,L₂ (f i)) (k:L₂ g) (c:ℕ→ℝ) : ∫x,(∑i∈range n,c i*f i x)*g x=∑i∈range n,c i*∫x,f i x*g x := by
  simp only [sum_mul,mul_assoc,←integral_const_mul]
  --> ⊢ ∫ (x : Space), ∑ x_1 ∈ range n, c x_1 * (f x_1 x * g x) = ∑ x ∈ range n, ∫ (a : Space), c x * (f x a * g a)
  exact integral_finsetSum _ fun i hi=>(im (h i (mem_range.1 hi)) k).const_mul _
lemma sc {n} {f g:ℕ→ℝ} (h:∀i<n,f i=g i) : ∑i∈range n,f i=∑i∈range n,g i := sum_congr rfl fun i hi=>h i (mem_range.1 hi)
lemma is2 {n} {f g:ℕ→Space→ℝ} (h:∀i<n,L₂ (f i)) (k:∀i<n,L₂ (g i)) {M:ℕ→ℕ→ℝ} (e:∀i<n,∀j<n,∫x,f i x*g j x=M i j) (c d:ℕ→ℝ) : ∫x,(∑i∈range n,c i*f i x)*(∑i∈range n,d i*g i x)=∑i∈range n,∑j∈range n,c i*M i j*d j := by
  rw [integral_sum_mul_sum _ _ _ _ fun i a j b=>im (h i (mem_range.1 a)) (k j (mem_range.1 b))]
  --> ⊢ ∑ i ∈ range n, ∑ j ∈ range n, (c i * ∫ (x : Space), f i x * g j x) * d j = …
  exact sc fun i a=>sc fun j b=>by rw [e i a j b]
lemma isq {f g} (h:L₂ f) (k:L₂ g) (c:ℝ) : ∫x,(f x+c*g x)^2=(∫x,f x^2)+2*c*(∫x,g x*f x)+c^2*∫x,g x^2 := by
  have a:=h.integrable_sq; have b:=(im k h).const_mul (2*c); have d:=k.integrable_sq.const_mul (c^2)
  --> a : Integrable (fun x => f x ^ 2) volume;  b : Integrable (fun x => 2 * c * (g x * f x)) volume
  --> d : Integrable (fun x => c ^ 2 * g x ^ 2) volume
  simp only [←integral_const_mul]; rw [←integral_add a b,←integral_add (by exact a.add b) d]; congr 1; ext; /-> x✝ : Space  ⊢ (f x✝ + c * g x✝) ^ 2 = f x✝ ^ 2 + 2 * c * (g x✝ * f x✝) + c ^ 2 * g x✝ ^ 2 -/ ring
lemma ia {f g u} (h:L₂ f) (k:L₂ g) (l:L₂ u) (c:ℝ) : ∫x,u x*(f x+c*g x)=(∫x,u x*f x)+c*∫x,g x*u x := by
  rw [←integral_const_mul,←integral_add (im l h) ((im k l).const_mul c)]; congr 1; ext; /-> x✝ : Space  ⊢ u x✝ * (f x✝ + c * g x✝) = u x✝ * f x✝ + c * (g x✝ * u x✝) -/ ring
def co (u:Space→ℝ) (i:ℕ) := ∫x,ph i x*u x
lemma cut (n k) (h:k≤n) (f:ℕ→ℝ) : ∑i∈range n,(if i<k then f i else 0)=∑i∈range k,f i := by
  rw [←sum_filter]; congr 1; ext; simp; omega
variable (F:NB.Facts)
include F
lemma alp {a} (h:a<190) : 0<al a := F.1 a (by simpa)
lemma bbt (a) (h:a<190) : Trial (bb a) := by have:=alp F h; unfold bb me; /-> this : 0 < al a  ⊢ Trial (gto (al a) 0 ![pr a 1, pr a 2, pr a 3]) -/ fun_prop (disch:=positivity)
lemma bbl (a) (h:a<190) : L₂ (bb a) := (bbt F a h).memLp
lemma SSeq (a) (h:a<190) (b) (g:b<190) : ∫x,bb a x*bb b x=SS a b :=
  momeq (add_pos (alp F h) (alp F g)) le_rfl (im (bbl F a h) (bbl F b g)) fun x hx=>by simp [bb,memul,hx]
lemma orb : Orbitals 160 ph := orbitals_of_gramSchmidt (bbt F) SS C0 WW (SSeq F)
  (fun j _ i _=>by rw [WW]; rfl) (fun i p=>by rw [UU]) fun i h=>F.2.1 i (by simpa)
lemma cbt (U i) : Trial (combine 190 bb U i) := by
  unfold combine; apply Trial.sum; intro a h; have:=bbt F a (mem_range.1 h); /-> a : ℕ;  h : a ∈ range 190;  this : Trial (bb a)  ⊢ Trial fun x => U i a * bb a x -/ fun_prop
lemma pht (i) : Trial (ph i) := cbt F _ _
lemma dvt (i) : Trial (dv i) := cbt F _ _
lemma phl (i) (_:i<160) : L₂ (ph i) := (pht F i).memLp
lemma tfl {a} (h:a<190) (s) (_:s<8) : L₂ (tf a s) := by
  have:=alp F h; apply Decays₂.memLp; unfold tf me; /-> this : 0 < al a  ⊢ Decays₂ fun x => (if s = 0 then 1 / ‖x‖ else 1) * gto (al a) 0 ![tm a s 1, tm a s 2, tm a s 3] x -/ split <;> fun_prop (disch:=positivity)
lemma hbl (a) (h:a<190) : L₂ (hb a) := ls (tfl F h) _
lemma gr {u} (hu:Trial u) (U i) : form₁ vv (combine 190 bb U i) u=∫x,combine 190 hb U i x*u x := by
  have := form₁_sum_sum wv (range 190) (range 1) (U i) (fun _=>1) (fun a h=>bbt F a (mem_range.1 h)) (fun _ _=>hu)
  --> this : (form₁ vv (fun x => ∑ i_1 ∈ range 190, U i i_1 * bb i_1 x) fun x => ∑ j ∈ range 1, 1 * u x) = ∑ i_1 ∈ range 190, ∑ j ∈ range 1, U i i_1 * form₁ vv (bb i_1) u * 1
  simp only [sum_range_one,one_mul,mul_one] at this
  --> this : (form₁ vv … fun x => u x) = ∑ x ∈ range 190, U i x * form₁ vv (bb x) u
  unfold combine; rw [this,is1 (hbl F) hu.memLp]
  --> ⊢ ∑ x ∈ range 190, U i x * form₁ vv (bb x) u = ∑ i_1 ∈ range 190, U i i_1 * ∫ (x : Space), hb i_1 x * u x
  refine sc fun a h=>congrArg _ (green₁ [] wv (bbt F a h) hu (Weight₂.of_memLp (hbl F a h)).weight (fun x _=>ContDiff.contDiffAt (by unfold bb me; fun_prop)) fun x _=>?_)
  --> a : ℕ;  h : a < 190;  x : Space;  x✝ : x ∉ []  ⊢ -lap (bb a) x / 2 + vv x * bb a x = hb a x
  simp only [bb,me,lap_gto]
  simp [hb,sum_range_succ,tc,tf,tm,gto,Fin.sum_univ_three,Fin.prod_univ_three,vv]; ring
lemma HHeq (U V i j) : form₁ vv (combine 190 bb U i) (combine 190 bb V j)=∑a∈range 190,∑b∈range 190,U i a*HH a b*V j b := by
  rw [gr F (cbt F _ _)]
  --> ⊢ ∫ (x : Space), combine 190 hb U i x * combine 190 bb V j x = …
  refine is2 (hbl F) (bbl F) (fun a h b g=>?_) _ _
  --> a : ℕ;  h : a < 190;  b : ℕ;  g : b < 190  ⊢ ∫ (x : Space), hb a x * bb b x = HH a b
  unfold hb HH; rw [is1 (tfl F h) (bbl F b g)]
  --> ⊢ ∑ i ∈ range 8, tc a i * ∫ (x : Space), tf a i x * bb b x = ∑ s ∈ range 8, tc a s * mom (tk s + 1) (al a + al b) 0 (tm a s 1 + pr b 1) (tm a s 2 + pr b 2) (tm a s 3 + pr b 3)
  refine sc fun s k=>congrArg _ (momeq (add_pos (alp F h) (alp F g)) le_rfl (im (tfl F h s k) (bbl F b g)) fun x hx=>?_)
  --> s : ℕ;  k : s < 8;  x : Space;  hx : ‖x‖ ≠ 0
  --> ⊢ tf a s x * bb b x = me (al a + al b) (tm a s 1 + pr b 1) (tm a s 2 + pr b 2) (tm a s 3 + pr b 3) x * rexp (-0 * ‖x‖) * ‖x‖ ^ (tk s + 1) / ‖x‖ ^ 2
  rw [←memul]; unfold tf tk bb; /-> ⊢ (if s = 0 then 1 / ‖x‖ else 1) * me (al a) (tm a s 1) (tm a s 2) (tm a s 3) x * me (al b) (pr b 1) (pr b 2) (pr b 3) x = me (al a) (tm a s 1) (tm a s 2) (tm a s 3) x * me (al b) (pr b 1) (pr b 2) (pr b 3) x * rexp (-0 * ‖x‖) * ‖x‖ ^ ((if s = 0 then 0 else 1) + 1) / ‖x‖ ^ 2 -/ split <;> simp <;> field_simp
lemma d2eq (p) : ∫x,combine 190 hb dd p x^2=d2 p := by
  simp only [sq]
  --> ⊢ ∫ (x : Space), combine 190 hb dd p x * combine 190 hb dd p x = d2 p
  refine is2 (hbl F) (hbl F) (fun a h b g=>?_) _ _
  --> a : ℕ;  h : a < 190;  b : ℕ;  g : b < 190  ⊢ ∫ (x : Space), hb a x * hb b x = H2 a b
  refine is2 (tfl F h) (tfl F g) (fun s k t l=>?_) _ _
  --> s : ℕ;  k : s < 8;  t : ℕ;  l : t < 8
  --> ⊢ ∫ (x : Space), tf a s x * tf b t x = mom (tk s + tk t) (al a + al b) 0 (tm a s 1 + tm b t 1) (tm a s 2 + tm b t 2) (tm a s 3 + tm b t 3)
  refine momeq (add_pos (alp F h) (alp F g)) le_rfl (im (tfl F h s k) (tfl F g t l)) fun x hx=>?_
  --> x : Space;  hx : ‖x‖ ≠ 0
  --> ⊢ tf a s x * tf b t x = me (al a + al b) (tm a s 1 + tm b t 1) (tm a s 2 + tm b t 2) (tm a s 3 + tm b t 3) x * rexp (-0 * ‖x‖) * ‖x‖ ^ (tk s + tk t) / ‖x‖ ^ 2
  rw [←memul]; unfold tf tk; /-> ⊢ (if s = 0 then 1 / ‖x‖ else 1) * me (al a) (tm a s 1) (tm a s 2) (tm a s 3) x * ((if t = 0 then 1 / ‖x‖ else 1) * me (al b) (tm b t 1) (tm b t 2) (tm b t 3) x) = me (al a) (tm a s 1) (tm a s 2) (tm a s 3) x * me (al b) (tm b t 1) (tm b t 2) (tm b t 3) x * rexp (-0 * ‖x‖) * ‖x‖ ^ ((if s = 0 then 0 else 1) + if t = 0 then 0 else 1) / ‖x‖ ^ 2 -/ split_ifs <;> simp <;> field_simp
lemma XOeq {k a} (hk:k<5) (h:a<190) : ∫x,bb a x*ch k x=XO k a := by
  have t:=bbt F a h
  --> t : Trial (bb a)
  have C (n) (b:ℝ) (i j k) (p:0<b) : cm a (n+2) b i j k=∫x,bb a x*(x 0^i*x 1^j*x 2^k*‖x‖^n*exp (-b*‖x‖)) :=
    (momeq (alp F h) p.le (by fun_prop (disch:=positivity)) fun x hx=>by simp only [bb,meq]; field_simp; ring).symm
  have c2:=ch2 0; have c3:=ch2 1; have c4:=ch2 2
  --> c2 : ∀ (x : Space), ch (↑0 + 2) x = √(12167 / π) * 23 * (x.ofLp 0 * rexp (-23 * ‖x‖))
  --> c3 : ∀ (x : Space), ch (↑1 + 2) x = √(12167 / π) * 23 * (x.ofLp 1 * rexp (-23 * ‖x‖))
  --> c4 : ∀ (x : Space), ch (↑2 + 2) x = √(12167 / π) * 23 * (x.ofLp 2 * rexp (-23 * ‖x‖))
  have c0 : ∀x,ch 0 x=_ := hydrogenState_zero (Z:=46) (by norm_num)
  --> c0 : ∀ (x : Space), ch 0 x = √(46 ^ 3 / π) * rexp (-46 * ‖x‖)
  norm_num at c2 c3 c4
  --> c2 : ∀ (x : Space), ch 2 x = √12167 / √π * 23 * (x.ofLp 0 * rexp (-(23 * ‖x‖)))
  --> c3 : ∀ (x : Space), ch 3 x = √12167 / √π * 23 * (x.ofLp 1 * rexp (-(23 * ‖x‖)))
  --> c4 : ∀ (x : Space), ch 4 x = √12167 / √π * 23 * (x.ofLp 2 * rexp (-(23 * ‖x‖)))
  rw [XO,C 0 46 _ _ _ (by norm_num),C 0 23 _ _ _ (by norm_num),C 1 23 _ _ _ (by norm_num),C 0 23 _ _ _ (by norm_num),←integral_const_mul 23,←integral_sub (by fun_prop (disch:=positivity)) (by fun_prop (disch:=positivity))]
  simp only [←integral_const_mul]
  interval_cases k <;> norm_num [c0,ch1,c2,c3,c4] <;> congr 1 <;> ext <;> ring
lemma K0 {u} (hu:Trial u) : 0≤form₁ vv u u+∑k∈range 5,1.00002*w0 k*(∑i∈range 160,gc k i*co u i)^2 := by
  have H := hu.le_form₁ (s:=range 5) (u:=ch) (c:=w0) (e:= -2116/18) wv0 (fun k h=>(cht (mem_range.1 h)).rapid.weight) fun g hg=>by
    --> g : Space → ℝ;  hg : Test g
    --> ⊢ (-2116 / 18 * ∫ (x : Space), g x ^ 2) - ∑ a ∈ range 5, w0 a * (∫ (x : Space), ch a x * g x) ^ 2 ≤ form₁ (fun x => -46 / ‖x‖) g g
    have := hydrogen_shells (Z:=46) (by norm_num) 0 2 hg
    --> this : (bohrLevel 46 2 * ∫ (x : Space), g x ^ 2) - ∑ q ∈ hydrogenShells 2, (bohrLevel 46 2 - bohrLevel 46 (q.2.2 + q.1)) * (∫ (x : Space), hydrogenState 46 q (x - 0) * g x) ^ 2 ≤ form₁ (fun x => -46 / ‖x - 0‖) g g
    rw [show hydrogenShells 2={qn 0,qn 1,qn 2,qn 3,qn 4} by decide +kernel] at this
    --> this : … - ∑ q ∈ {qn 0, qn 1, qn 2, qn 3, qn 4}, … ≤ form₁ (fun x => -46 / ‖x - 0‖) g g
    norm_num [sum_range_succ,ch,qn,w0,bohrLevel] at this ⊢; linarith
  --> H : (-2116 / 18 * ∫ (x : Space), u x ^ 2) - ∑ a ∈ range 5, w0 a * (∫ (x : Space), ch a x * u x) ^ 2 ≤ form₁ (fun x => -46 / ‖x‖) u u
  have N : 0≤∫x,u x^2 := by positivity
  have B : ∀k∈range 5,w0 k*(∫x,ch k x*u x)^2≤1.00002*w0 k*(∑i∈range 160,gc k i*co u i)^2+50001*w0 k*er k*∫x,u x^2 := fun k hk=>by
    --> k : ℕ;  hk : k ∈ range 5
    --> ⊢ w0 k * (∫ (x : Space), ch k x * u x) ^ 2 ≤ … + 50001 * w0 k * er k * ∫ (x : Space), u x ^ 2
    rw [mem_range] at hk
    --> hk : k < 5
    have c : L₂ _:=(cht hk).memLp
    --> c : L₂ (ch k)
    have g:=ls (phl F) (gc k)
    --> g : L₂ fun x => ∑ i ∈ range 160, gc k i * ph i x
    have C := cauchy_schwarz (g:=fun x=>ch k x+(-1)*∑i∈range 160,gc k i*ph i x) hu.memLp (c.add (g.const_mul _))
    --> C : (∫ (x : Space), u x * (ch k x + -1 * ∑ i ∈ range 160, gc k i * ph i x) ∂volume) ^ 2 ≤ (∫ (x : Space), u x ^ 2 ∂volume) * ∫ (x : Space), (ch k x + -1 * ∑ i ∈ range 160, gc k i * ph i x) ^ 2 ∂volume
    have E : ∫x,(ch k x+(-1)*∑i∈range 160,gc k i*ph i x)^2=er k := by
      have X (i) : ∫x,ph i x*ch k x=∑a∈range 190,UU i a*XO k a := (is1 (bbl F) c _).trans (sc fun a h=>by rw [XOeq F hk h])
      rw [isq c g,is1 (phl F) c]; simp only [sq,X,er]
      --> ⊢ (∫ (x : Space), ch k x * ch k x) + 2 * -1 * ∑ x ∈ range 160, gc k x * ∑ a ∈ range 190, UU x a * XO k a + -1 * -1 * ∫ (x : Space), (∑ i ∈ range 160, gc k i * ph i x) * ∑ i ∈ range 160, gc k i * ph i x = 1 - 2 * ∑ x ∈ range 160, gc k x * ∑ a ∈ range 190, UU x a * XO k a + ∑ x ∈ range 160, gc k x * gc k x
      rw [is2 (phl F) (phl F) (orb F).overlap,ch,hydrogenState_orthonormal (by norm_num) (qm k hk) (qm k hk)]
      --> ⊢ (if qn k = qn k then 1 else 0) + … + -1 * -1 * ∑ i ∈ range 160, ∑ j ∈ range 160, (gc k i * if i = j then 1 else 0) * gc k j = …
      simp [cut,sub_eq_add_neg]
    rw [E,ia c g hu.memLp,is1 (phl F) hu.memLp] at C
    --> C : ((∫ (x : Space), u x * ch k x) + -1 * ∑ i ∈ range 160, gc k i * ∫ (x : Space), ph i x * u x) ^ 2 ≤ (∫ (x : Space), u x ^ 2 ∂volume) * er k
    simp only [mul_comm (u _)] at C
    --> C : ((∫ (x : Space), ch k x * u x) + …) ^ 2 ≤ …
    have (a b:ℝ) (h:(a+ -1*b)^2≤(∫x,u x^2)*er k) : w0 k*a^2≤1.00002*w0 k*b^2+50001*w0 k*er k*∫x,u x^2 := by
      unfold w0; /-> ⊢ (if k = 0 then ↑(2116 * 4) / 9 else ↑(2116 * 5) / 72) * a ^ 2 ≤ (1.00002 * if k = 0 then ↑(2116 * 4) / 9 else ↑(2116 * 5) / 72) * b ^ 2 + (50001 * if k = 0 then ↑(2116 * 4) / 9 else ↑(2116 * 5) / 72) * er k * ∫ (x : Space), u x ^ 2 -/ split <;> linarith [sq_nonneg (50000*a-50001*b)]
    exact this _ _ C
  have B:=sum_le_sum B
  --> B : ∑ i ∈ range 5, w0 i * (∫ (x : Space), ch i x * u x) ^ 2 ≤ ∑ i ∈ range 5, (1.00002 * w0 i * (∑ i_1 ∈ range 160, gc i i_1 * co u i_1) ^ 2 + 50001 * w0 i * er i * ∫ (x : Space), u x ^ 2)
  rw [sum_add_distrib,←sum_mul] at B
  --> B : … ≤ ∑ x ∈ range 5, 1.00002 * w0 x * (∑ i ∈ range 160, gc x i * co u i) ^ 2 + (∑ i ∈ range 5, 50001 * w0 i * er i) * ∫ (x : Space), u x ^ 2
  have := mul_le_mul_of_nonneg_right F.2.2.2.2.1 N
  --> this : e0 * ∫ (x : Space), u x ^ 2 ≤ (-2116 / 18 - ∑ k ∈ range 5, 50001 * w0 k * er k) * ∫ (x : Space), u x ^ 2
  rw [shift hu]; /-> ⊢ 0 ≤ (form₁ (fun x => -46 / ‖x‖) u u - e0 * ∫ (x : Space), u x ^ 2) + … -/ linarith
lemma K1 {u} (hu:Trial u) (p) (c:ℝ) : 2*c*(∑i∈range 160,dH p i*co u i)-5*c^2*(d2 p-∑i∈range 160,dH p i^2)-((∫x,u x^2)-∑i∈range 160,co u i^2)/5≤2*(c*form₁ vv (dv p) u) := by
  have g : L₂ (combine 190 hb dd p) := ls (hbl F) _
  have l : L₂ u := hu.memLp
  have B := bessel (f:=fun x=>u x+5*c*combine 190 hb dd p x) (range 160) (fun i h=>phl F i (mem_range.1 h)) (fun i h j g=>(orb F).overlap i (mem_range.1 h) j (mem_range.1 g)) (l.add (g.const_mul _))
  --> B : ∑ i ∈ range 160, (∫ (x : Space), ph i x * (u x + 5 * c * combine 190 hb dd p x) ∂volume) ^ 2 ≤ ∫ (x : Space), (u x + 5 * c * combine 190 hb dd p x) ^ 2 ∂volume
  rw [isq l g,d2eq F,←gr F hu,sc (g:=fun i=>co u i^2+10*c*(dH p i*co u i)+25*c^2*dH p i^2) fun i h=>by
    --> B : … ≤ (∫ (x : Space), u x ^ 2) + 2 * (5 * c) * form₁ vv (combine 190 bb dd p) u + (5 * c) ^ 2 * d2 p
    --> i : ℕ;  h : i < 160
    --> ⊢ (∫ (x : Space), ph i x * (u x + 5 * c * combine 190 hb dd p x) ∂volume) ^ 2 = co u i ^ 2 + 10 * c * (dH p i * co u i) + 25 * c ^ 2 * dH p i ^ 2
    rw [ia l g (phl F i h),←gr F (pht F i),show form₁ vv _ (ph i)=dH p i from HHeq F dd UU p i,co]; ring] at B
  --> B : ∑ i ∈ range 160, (co u i ^ 2 + 10 * c * (dH p i * co u i) + 25 * c ^ 2 * dH p i ^ 2) ≤ (∫ (x : Space), u x ^ 2) + 2 * (5 * c) * form₁ vv (combine 190 bb dd p) u + (5 * c) ^ 2 * d2 p
  simp only [sum_add_distrib,←mul_sum] at B
  --> B : ∑ x ∈ range 160, co u x ^ 2 + 10 * c * ∑ i ∈ range 160, dH p i * co u i + 25 * c ^ 2 * ∑ i ∈ range 160, dH p i ^ 2 ≤ …
  unfold dv; /-> ⊢ … ≤ 2 * (c * form₁ vv (combine 190 bb dd p) u) -/ linarith
omit F in
lemma hmeq (c:ℕ→ℝ) : ∑i∈range 160,∑j∈range 160,hm i j*(c i*c j)=(∑i∈range 160,c i^2)-(∑k∈range 5,1.00002*w0 k*(∑i∈range 160,gm k i*c i)^2)+∑p∈range 5,(2*c p*(∑i∈range 160,dH p i*c i)-5*c p^2*(d2 p-∑i∈range 160,dH p i^2)-∑q∈range 5,c p*dD p q*c q) := by
  simp only [hm,add_mul,sum_add_distrib]
  --> ⊢ ∑ x ∈ range 160, ∑ x_1 ∈ range 160, (dl x x_1 - ∑ k ∈ range 5, 1.00002 * w0 k * (gm k x * gm k x_1)) * (c x * c x_1) + ∑ x ∈ range 160, ∑ x_1 ∈ range 160, (if x < 5 then 2 * dH x x_1 - 5 * (d2 x - ∑ a ∈ range 160, dH x a ^ 2) * dl x x_1 - if x_1 < 5 then dD x x_1 else 0 else 0) * (c x * c x_1) = …
  refine congrArg₂ _ ?_ ?_
  --> ⊢ ∑ x ∈ range 160, ∑ x_1 ∈ range 160, (dl x x_1 - ∑ k ∈ range 5, 1.00002 * w0 k * (gm k x * gm k x_1)) * (c x * c x_1) = ∑ i ∈ range 160, c i ^ 2 - ∑ k ∈ range 5, 1.00002 * w0 k * (∑ i ∈ range 160, gm k i * c i) ^ 2
  · simp only [sub_mul,sum_sub_distrib]; refine congrArg₂ _ (sc fun i h=>by simp [dl,h,sq]) ?_
    --> ⊢ ∑ x ∈ range 160, ∑ x_1 ∈ range 160, (∑ k ∈ range 5, …) * (c x * c x_1) = …
    simp only [sq,sum_mul,mul_sum]; rw [sum_comm_cycle]
    --> ⊢ ∑ z ∈ range 5, ∑ x ∈ range 160, ∑ y ∈ range 160, 1.00002 * w0 z * (gm z x * gm z y) * (c x * c y) = ∑ x ∈ range 5, ∑ x_1 ∈ range 160, ∑ i ∈ range 160, 1.00002 * w0 x * (gm x i * c i * (gm x x_1 * c x_1))
    exact sc fun _ _=>sc fun _ _=>sc fun _ _=>by ring
  --> ⊢ ∑ x ∈ range 160, ∑ x_1 ∈ range 160, (if x < 5 then 2 * dH x x_1 - 5 * (d2 x - ∑ a ∈ range 160, dH x a ^ 2) * dl x x_1 - if x_1 < 5 then dD x x_1 else 0 else 0) * (c x * c x_1) = ∑ p ∈ range 5, (2 * c p * ∑ i ∈ range 160, dH p i * c i - 5 * c p ^ 2 * (d2 p - ∑ i ∈ range 160, dH p i ^ 2) - ∑ q ∈ range 5, c p * dD p q * c q)
  · rw [←cut 160 5 (by omega)]; refine sc fun i h=>?_
    --> i : ℕ;  h : i < 160
    --> ⊢ ∑ x ∈ range 160, (if i < 5 then 2 * dH i x - 5 * (d2 i - ∑ a ∈ range 160, dH i a ^ 2) * dl i x - if x < 5 then dD i x else 0 else 0) * (c i * c x) = if i < 5 then 2 * c i * ∑ i_1 ∈ range 160, dH i i_1 * c i_1 - 5 * c i ^ 2 * (d2 i - ∑ i_1 ∈ range 160, dH i i_1 ^ 2) - ∑ q ∈ range 5, c i * dD i q * c q else 0
    split
    --> h✝ : i < 5  ⊢ ∑ x ∈ range 160, (… - if x < 5 then dD i x else 0) * (c i * c x) = …
    · generalize d2 i-_=r
      --> r : ℝ
      --> ⊢ ∑ x ∈ range 160, (2 * dH i x - 5 * r * dl i x - if x < 5 then dD i x else 0) * (c i * c x) = … - 5 * c i ^ 2 * r - ∑ q ∈ range 5, c i * dD i q * c q
      simp only [sub_mul,sum_sub_distrib,mul_sum]
      --> ⊢ ∑ x ∈ range 160, 2 * dH i x * (c i * c x) - ∑ x ∈ range 160, 5 * r * dl i x * (c i * c x) - ∑ x ∈ range 160, (if x < 5 then dD i x else 0) * (c i * c x) = ∑ i_1 ∈ range 160, 2 * c i * (dH i i_1 * c i_1) - 5 * c i ^ 2 * r - ∑ q ∈ range 5, c i * dD i q * c q
      refine congrArg₂ _ (congrArg₂ _ (sc fun _ _=>by ring) (by simp [dl,h]; ring)) ?_
      --> ⊢ ∑ x ∈ range 160, (if x < 5 then dD i x else 0) * (c i * c x) = ∑ q ∈ range 5, c i * dD i q * c q
      rw [←cut 160 5 (by omega)]; /-> ⊢ … = ∑ i_1 ∈ range 160, if i_1 < 5 then c i * dD i i_1 * c i_1 else 0 -/ exact sc fun _ _=>by split <;> ring
    --> h✝ : ¬i < 5  ⊢ ∑ x ∈ range 160, 0 * (c i * c x) = 0
    · simp
lemma one {u} (hu:Trial u) : (e0-1)*(∫x,u x^2)+∑i∈range 160,∑j∈range 160,hm i j*(co u i*co u j)≤form₁ (fun x=> -46/‖x‖) u u := by
  let f (p:ℕ) := if p=5 then u else dv p
  let c (p:ℕ) := if p=5 then 1 else -co u p
  have t (p) : Trial (f p) := by unfold f; split; /-> h✝ : p = 5  ⊢ Trial u -/ exacts [hu,dvt F p]
  have A := K0 F (u:=fun x=>∑p∈range 6,c p*f p x) (by clear_value f; /-> ⊢ Trial fun x => ∑ p ∈ range 6, c p * f p x -/ fun_prop)
  --> A : 0 ≤ (form₁ vv (fun x => ∑ p ∈ range 6, c p * f p x) fun x => ∑ p ∈ range 6, c p * f p x) + ∑ k ∈ range 5, 1.00002 * w0 k * (∑ i ∈ range 160, gc k i * co (fun x => ∑ p ∈ range 6, c p * f p x) i) ^ 2
  have E (k) : ∑i∈range 160,gc k i*co (fun x=>∑p∈range 6,c p*f p x) i=∑i∈range 160,gm k i*co u i := by
    have this (i:ℕ) : co (fun x=>∑p∈range 6,c p*f p x) i=co u i-∑p∈range 5,dS p i*co u p := by
      have D (p) : ∫x,dv p x*ph i x=dS p i := by simp only [mul_comm (dv _ _)]; /-> ⊢ ∫ (x : Space), ph i x * dv p x = dS p i -/ exact is2 (bbl F) (bbl F) (SSeq F) _ _
      rw [co,co]; simp only [mul_comm (ph i _)]
      --> ⊢ ∫ (x : Space), (∑ p ∈ range 6, c p * f p x) * ph i x = (∫ (x : Space), u x * ph i x) - ∑ p ∈ range 5, dS p i * co u p
      rw [is1 (fun p _=>(t p).memLp) (pht F i).memLp]; simp [sum_range_succ,c,f,D]; /-> ⊢ -(co u 0 * dS 0 i) + -(co u 1 * dS 1 i) + -(co u 2 * dS 2 i) + -(co u 3 * dS 3 i) + -(co u 4 * dS 4 i) + ∫ (x : Space), u x * ph i x = (∫ (x : Space), u x * ph i x) - (dS 0 i * co u 0 + dS 1 i * co u 1 + dS 2 i * co u 2 + dS 3 i * co u 3 + dS 4 i * co u 4) -/ ring
    simp only [this,gm,sub_mul,mul_sub,sum_sub_distrib,ite_mul,zero_mul,cut 160 5 (by omega),mul_sum,sum_mul,mul_assoc]; /-> ⊢ ∑ x ∈ range 160, gc k x * co u x - ∑ x ∈ range 160, ∑ i ∈ range 5, gc k x * (dS i x * co u i) = ∑ x ∈ range 160, gc k x * co u x - ∑ i ∈ range 5, ∑ x ∈ range 160, gc k x * (dS i x * co u i) -/ rw [sum_comm]
  have B := sum_le_sum (s:=range 5) fun p _=>K1 F hu p (co u p)
  --> B : ∑ i ∈ range 5, (2 * co u i * ∑ i_1 ∈ range 160, dH i i_1 * co u i_1 - 5 * co u i ^ 2 * (d2 i - ∑ i_1 ∈ range 160, dH i i_1 ^ 2) - ((∫ (x : Space), u x ^ 2) - ∑ i ∈ range 160, co u i ^ 2) / 5) ≤ ∑ i ∈ range 5, 2 * (co u i * form₁ vv (dv i) u)
  have G : form₁ vv (fun x=>∑p∈range 6,c p*f p x) (fun x=>∑p∈range 6,c p*f p x)=form₁ vv u u-∑p∈range 5,2*(co u p*form₁ vv (dv p) u)+∑p∈range 5,∑q∈range 5,co u p*dD p q*co u q := by
    have D (p q) : form₁ vv (dv p) (dv q)=dD p q := HHeq F ..
    have S (p) : form₁ vv u (dv p)=form₁ vv (dv p) u := form₁_comm ..
    rw [form₁_sum_sum wv _ _ _ _ (fun p _=>t p) fun p _=>t p]; simp [sum_range_succ,c,f,D,S]; ring
  simp only [E,G,shift hu] at A
  --> A : 0 ≤ (form₁ (fun x => -46 / ‖x‖) u u - e0 * ∫ (x : Space), u x ^ 2) - ∑ p ∈ range 5, 2 * (co u p * form₁ vv (dv p) u) + ∑ p ∈ range 5, ∑ q ∈ range 5, co u p * dD p q * co u q + ∑ x ∈ range 5, 1.00002 * w0 x * (∑ i ∈ range 160, gm x i * co u i) ^ 2
  rw [sum_sub_distrib,sum_const,card_range,nsmul_eq_mul] at B
  --> B : ∑ x ∈ range 5, (2 * co u x * ∑ i ∈ range 160, dH x i * co u i - 5 * co u x ^ 2 * (d2 x - ∑ i ∈ range 160, dH x i ^ 2)) - ↑5 * (… / 5) ≤ …
  rw [hmeq,sum_sub_distrib]; push_cast at B; linarith
end
end

-- Module Two
section
noncomputable section
open QM Numerics Finset
set_option maxHeartbeats 1000000
def dnsy (d:ℕ) := me (de d) (dn d 2) (dn d 3) (dn d 4)
lemma JSeq {d e} (h:0<de d) (g:0<de e) (i j k a b c) : ∃f:Config 2→ℝ,Integrable f ∧ ∫x,f x=JS d i j k e a b c ∧ ∀x,f x=dnsy d (x 0)*dnsy e (x 1)/‖x 0-x 1‖*(x 0 0^i*x 0 1^j*x 0 2^k*x 1 0^a*x 1 1^b*x 1 2^c) := by
  have I (u v:Space→ℝ) (_:Rapid u) (_:Rapid v) : Integrable fun x:Config 2=>u (x 0)*v (x 1)/‖x 0-x 1‖ := by fun_prop
  have I := I (me (de d) (dn d 2+i) (dn d 3+j) (dn d 4+k)) (me (de e) (dn e 2+a) (dn e 3+b) (dn e 4+c)) (by fun_prop (disch:=positivity)) (by fun_prop (disch:=positivity))
  --> I : Integrable (fun x => me (de d) (dn d 2 + i) (dn d 3 + j) (dn d 4 + k) (x 0) * me (de e) (dn e 2 + a) (dn e 3 + b) (dn e 4 + c) (x 1) / ‖x 0 - x 1‖) volume
  exact ⟨_,I,(int2 I).trans (JJeq h g ..),fun x=>by simp only [dnsy,meq]; /-> x : Config 2  ⊢ (long) -/ ring⟩
def pp (p q:ℕ) (x:Config 2) := ph p (x 0)*ph q (x 1)
def ff (p:ℕ) (x:Config 2) := ∑a∈range 160,∑b∈range 160,FF (p/5) (p%5) a b*pp a b x
lemma ffeq (p x) : ff p x=∑a∈range 190×ˢrange 190,FP p a.1 a.2*(bb a.1 (x 0)*bb a.2 (x 1)) := by
  simp only [ff,pp,ph,combine,sum_mul_sum]
  --> ⊢ ∑ x_1 ∈ range 160, ∑ x_2 ∈ range 160, FF (p / 5) (p % 5) x_1 x_2 * ∑ i ∈ range 190, ∑ j ∈ range 190, UU x_1 i * bb i (x 0) * (UU x_2 j * bb j (x 1)) = …
  simp only [←sum_product' (range 190) (range 190)]
  --> ⊢ ∑ x_1 ∈ range 160, ∑ x_2 ∈ range 160, FF (p / 5) (p % 5) x_1 x_2 * ∑ x_3 ∈ range 190 ×ˢ range 190, UU x_1 x_3.1 * bb x_3.1 (x 0) * (UU x_2 x_3.2 * bb x_3.2 (x 1)) = …
  simp only [FP,F1,mul_sum,sum_mul]; rw [sum_comm_cycle]
  --> ⊢ ∑ z ∈ range 190 ×ˢ range 190, ∑ x_1 ∈ range 160, ∑ y ∈ range 160, FF (p / 5) (p % 5) x_1 y * (UU x_1 z.1 * bb z.1 (x 0) * (UU y z.2 * bb z.2 (x 1))) = ∑ x_1 ∈ range 190 ×ˢ range 190, ∑ x_2 ∈ range 160, ∑ i ∈ range 160, UU x_2 x_1.1 * (FF (p / 5) (p % 5) x_2 i * UU i x_1.2) * (bb x_1.1 (x 0) * bb x_1.2 (x 1))
  exact sum_congr rfl fun _ _=>sc fun _ _=>sc fun _ _=>by ring
lemma isw {ι} (s:Finset ι) (c d:ι→ℝ) (f:ι→ Config 2→ℝ) (h:∀i∈s,Rapid (f i)) : ∫x,(∑i∈s,c i*f i x)*((∑i∈s,d i*f i x)*‖x 0-x 1‖)=∑i∈s,∑j∈s,c i*(∫x,f i x*(f j x*‖x 0-x 1‖))*d j := by
  rw [←integral_sum_mul_sum]
  --> ⊢ … = ∫ (x : Config 2), (∑ i ∈ s, c i * f i x) * ∑ j ∈ s, d j * (f j x * ‖x 0 - x 1‖)
  · simp only [sum_mul,mul_assoc]
  --> ⊢ ∀ i ∈ s, ∀ j ∈ s, Integrable (fun x => f i x * (f j x * ‖x 0 - x 1‖)) volume
  · intro i a j b; have:=h i a; have:=h j b; /-> i : ι;  a : i ∈ s;  j : ι;  b : j ∈ s;  this✝ : Rapid (f i);  this : Rapid (f j) -/ fun_prop
variable (F:NB.Facts)
include F
lemma ixeq {a b} (h:a<190) (g:b<190) : 0<de (ix a b) ∧ ∀x,dnsy (ix a b) x=bb a x*bb b x := by
  have H := F.2.2.1 a (by simpa) b (by simpa)
  --> H : (dn (ix a b) 0 = pr a 0 ∧ dn (ix a b) 1 = pr b 0 ∨ dn (ix a b) 0 = pr b 0 ∧ dn (ix a b) 1 = pr a 0) ∧ dn (ix a b) 2 = pr a 1 + pr b 1 ∧ dn (ix a b) 3 = pr a 2 + pr b 2 ∧ dn (ix a b) 4 = pr a 3 + pr b 3
  have : de (ix a b)=al a+al b := by unfold de al; /-> ⊢ ex (dn (ix a b) 0) + ex (dn (ix a b) 1) = ex (pr a 0) + ex (pr b 0) -/ grind
  exact ⟨this ▸ add_pos (alp F h) (alp F g),fun x=>by simp only [dnsy,bb,memul,this,H]⟩
lemma ppr (p q) : Rapid (pp p q) := (pht F p).rapid.pair (pht F q).rapid
lemma ffr (p) : Rapid (ff p) := by have:=ppr F; unfold ff; /-> this : ∀ (p q : ℕ), Rapid (pp p q)  ⊢ Rapid fun x => ∑ a ∈ range 160, ∑ b ∈ range 160, FF (p / 5) (p % 5) a b * pp a b x -/ fun_prop
lemma FTeq {a b p} (ha:a<190) (hb:b<190) (hp:p<25) : FT a b p=∑c∈range 190,∑d∈range 190,if nz p c d=0 then 0 else FP p c d*RR (ix a c) (ix b d) := by
  refine ite_eq_right_iff.2 fun h=>(sum_eq_zero fun c hc=>sum_eq_zero fun d hd=>?_).symm
  --> h : pc a b ≠ pc (rep (p / 5)) (rep (p % 5));  c : ℕ;  hc : c ∈ range 190;  d : ℕ;  hd : d ∈ range 190
  --> ⊢ (if nz p c d = 0 then 0 else FP p c d * RR (ix a c) (ix b d)) = 0
  rw [mem_range] at hc hd
  --> hc : c < 190;  hd : d < 190
  --> ⊢ (fun d => if nz p c d = 0 then 0 else FP p c d * RR (ix a c) (ix b d)) d = 0
  rcases F.2.2.2.2.2.2.2.1 p hp c hc d hd with g|g
  --> g : nz p c d = 0
  · exact if_pos g
  --> g : pc c d = pc (rep (p / 5)) (rep (p % 5))
  rw [←g] at h; unfold pc at h
  --> h : (pr a 1 + pr b 1) % 2 + 2 * ((pr a 2 + pr b 2) % 2) + 4 * ((pr a 3 + pr b 3) % 2) ≠ (pr c 1 + pr d 1) % 2 + 2 * ((pr c 2 + pr d 2) % 2) + 4 * ((pr c 3 + pr d 3) % 2)
  have : RR (ix a c) (ix b d)=0 := sum_eq_zero fun s _=>mul_eq_zero_of_right _ (by
    --> s : ℕ;  x✝ : s ∈ range 9
    --> ⊢ JS (ix a c) (sa s 0) (sa s 1) (sa s 2) (ix b d) (sb s 0) (sb s 1) (sb s 2) = 0
    have e (x y k) : (x+sa s k+(y+sb s k))%2=(x+y)%2 := by unfold sa sb; /-> ⊢ ((x + if s / 3 = k then s % 3 else 0) + (y + if s / 3 = k then 2 - s % 3 else 0)) % 2 = (x + y) % 2 -/ split <;> omega
    have f (a b c d:ℕ) (h:(a+c+(b+d))%2=0) : (a+b)%2=(c+d)%2 := by omega
    rw [JS,JJ,if_neg]
    --> ⊢ ¬((dn (ix a c) 2 + sa s 0 + (dn (ix b d) 2 + sb s 0)) % 2 = 0 ∧ (dn (ix a c) 3 + sa s 1 + (dn (ix b d) 3 + sb s 1)) % 2 = 0 ∧ (dn (ix a c) 4 + sa s 2 + (dn (ix b d) 4 + sb s 2)) % 2 = 0)
    simp only [e,(F.2.2.1 a ha c hc).2,(F.2.2.1 b hb d hd).2]
    --> ⊢ ¬((pr a 1 + pr c 1 + (pr b 1 + pr d 1)) % 2 = 0 ∧ (pr a 2 + pr c 2 + (pr b 2 + pr d 2)) % 2 = 0 ∧ (pr a 3 + pr c 3 + (pr b 3 + pr d 3)) % 2 = 0)
    rintro ⟨x,y,z⟩; /-> x : (pr a 1 + pr c 1 + (pr b 1 + pr d 1)) % 2 = 0;  y : (pr a 2 + pr c 2 + (pr b 2 + pr d 2)) % 2 = 0;  z : (pr a 3 + pr c 3 + (pr b 3 + pr d 3)) % 2 = 0  ⊢ False -/ exact h (by rw [f _ _ _ _ x,f _ _ _ _ y,f _ _ _ _ z]))
  simp [this]
lemma RFeq (p q) (hq:q<25) : ∫x,ff p x*(ff q x*‖x 0-x 1‖)=RF p q := by
  simp only [ffeq]
  --> ⊢ ∫ (x : Config 2), (∑ a ∈ range 190 ×ˢ range 190, FP p a.1 a.2 * (bb a.1 (x 0) * bb a.2 (x 1))) * ((∑ a ∈ range 190 ×ˢ range 190, FP q a.1 a.2 * (bb a.1 (x 0) * bb a.2 (x 1))) * ‖x 0 - x 1‖) = RF p q
  rw [isw _ _ _ (fun (a:ℕ×ℕ) x=>bb a.1 (x 0)*bb a.2 (x 1)) fun a h=>by
    --> a : ℕ × ℕ;  h : a ∈ range 190 ×ˢ range 190  ⊢ Rapid fun x => bb a.1 (x 0) * bb a.2 (x 1)
    simp only [mem_product,mem_range] at h; /-> h : a.1 < 190 ∧ a.2 < 190 -/ exact (bbt F _ h.1).rapid.pair (bbt F _ h.2).rapid]
  --> ⊢ ∑ i ∈ range 190 ×ˢ range 190, ∑ j ∈ range 190 ×ˢ range 190, (FP p i.1 i.2 * ∫ (x : Config 2), bb i.1 (x 0) * bb i.2 (x 1) * (bb j.1 (x 0) * bb j.2 (x 1) * ‖x 0 - x 1‖)) * FP q j.1 j.2 = RF p q
  simp only [sum_product,RF]
  --> ⊢ ∑ x ∈ range 190, ∑ x_1 ∈ range 190, ∑ x_2 ∈ range 190, ∑ x_3 ∈ range 190, (FP p x x_1 * ∫ (x_4 : Config 2), bb x (x_4 0) * bb x_1 (x_4 1) * (bb x_2 (x_4 0) * bb x_3 (x_4 1) * ‖x_4 0 - x_4 1‖)) * FP q x_2 x_3 = ∑ a ∈ range 190, ∑ b ∈ range 190, FP p a b * FT a b q
  refine sc fun a ha=>sc fun b hb=>?_
  --> a : ℕ;  ha : a < 190;  b : ℕ;  hb : b < 190
  --> ⊢ ∑ x ∈ range 190, ∑ x_1 ∈ range 190, (FP p a b * ∫ (x_2 : Config 2), bb a (x_2 0) * bb b (x_2 1) * (bb x (x_2 0) * bb x_1 (x_2 1) * ‖x_2 0 - x_2 1‖)) * FP q x x_1 = FP p a b * FT a b q
  rw [FTeq F ha hb hq]; simp only [mul_sum]
  --> ⊢ … = ∑ x ∈ range 190, ∑ i ∈ range 190, FP p a b * if nz q x i = 0 then 0 else FP q x i * RR (ix a x) (ix b i)
  refine sc fun c hc=>sc fun d hd=>?_
  --> c : ℕ;  hc : c < 190;  d : ℕ;  hd : d < 190
  --> ⊢ (FP p a b * ∫ (x : Config 2), bb a (x 0) * bb b (x 1) * (bb c (x 0) * bb d (x 1) * ‖x 0 - x 1‖)) * FP q c d = FP p a b * if nz q c d = 0 then 0 else FP q c d * RR (ix a c) (ix b d)
  have A:=ixeq F ha hc; have B:=ixeq F hb hd
  --> A : 0 < de (ix a c) ∧ ∀ (x : Space), dnsy (ix a c) x = bb a x * bb c x
  --> B : 0 < de (ix b d) ∧ ∀ (x : Space), dnsy (ix b d) x = bb b x * bb d x
  choose f I E P using JSeq A.1 B.1
  --> f : ℕ → ℕ → ℕ → ℕ → ℕ → ℕ → Config 2 → ℝ;  I : ∀ (i j k a b c : ℕ), Integrable (f i j k a b c) volume
  --> E : ∀ (i j k a_1 b_1 c_1 : ℕ), ∫ (x : Config 2), f i j k a_1 b_1 c_1 x = JS (ix a c) i j k (ix b d) a_1 b_1 c_1
  --> P : ∀ (i j k a_1 b_1 c_1 : ℕ) (x : Config 2), f i j k a_1 b_1 c_1 x = dnsy (ix a c) (x 0) * dnsy (ix b d) (x 1) / ‖x 0 - x 1‖ * ((x 0).ofLp 0 ^ i * (x 0).ofLp 1 ^ j * (x 0).ofLp 2 ^ k * (x 1).ofLp 0 ^ a_1 * (x 1).ofLp 1 ^ b_1 * (x 1).ofLp 2 ^ c_1)
  have : ∫x:Config 2,bb a (x 0)*bb b (x 1)*(bb c (x 0)*bb d (x 1)*‖x 0-x 1‖)=RR (ix a c) (ix b d) := by
    simp only [RR,←E,←integral_const_mul]
    --> ⊢ … = ∑ x ∈ range 9, ∫ (a : Config 2), (if x % 3 = 1 then -2 else 1) * f (sa x 0) (sa x 1) (sa x 2) (sb x 0) (sb x 1) (sb x 2) a
    rw [←integral_finsetSum _ fun s _=>(I ..).const_mul _]
    --> ⊢ … = ∫ (a : Config 2), ∑ i ∈ range 9, (if i % 3 = 1 then -2 else 1) * f (sa i 0) (sa i 1) (sa i 2) (sb i 0) (sb i 1) (sb i 2) a ∂volume
    congr 1; ext x
    --> x : Config 2
    --> ⊢ … = ∑ i ∈ range 9, (if i % 3 = 1 then -2 else 1) * f (sa i 0) (sa i 1) (sa i 2) (sb i 0) (sb i 1) (sb i 2) x
    have : ‖x 0-x 1‖=‖x 0-x 1‖^2/‖x 0-x 1‖ := by rw [sq,mul_self_div_self]
    rw [this,EuclideanSpace.real_norm_sq_eq]
    --> ⊢ bb a (x 0) * bb b (x 1) * (bb c (x 0) * bb d (x 1) * ((∑ i, (x 0 - x 1).ofLp i ^ 2) / ‖x 0 - x 1‖)) = …
    simp [P,A.2,B.2,sum_range_succ,sa,sb,Fin.sum_univ_three]; ring
  rw [this,nz]; by_cases h:FP q c d=0 <;> simp [h]; /-> h : ¬FP q c d = 0  ⊢ FP p a b * RR (ix a c) (ix b d) * FP q c d = FP p a b * (FP q c d * RR (ix a c) (ix b d)) -/ ring
lemma EReq (i j k l) (h:(i=j∧k=l)∨(i=l∧j=k)) : ∫x,∫y,(ph i*ph j) x*(ph k*ph l) y/‖x-y‖=ER i j k l := by
  have E (i j x) : (ph i*ph j) x=∑a∈range 190×ˢrange 190,(UU i a.1*UU j a.2)*(bb a.1 x*bb a.2 x) := by
    simp only [Pi.mul_apply,ph,combine,sum_mul_sum,sum_product]; /-> ⊢ ∑ i_1 ∈ range 190, ∑ j_1 ∈ range 190, UU i i_1 * bb i_1 x * (UU j j_1 * bb j_1 x) = ∑ x_1 ∈ range 190, ∑ x_2 ∈ range 190, UU i x_1 * UU j x_2 * (bb x_1 x * bb x_2 x) -/ exact sc fun _ _=>sc fun _ _=>by ring
  have R : ∀a∈range 190×ˢrange 190,Rapid fun x=>bb a.1 x*bb a.2 x := fun a h=>by
    --> a : ℕ × ℕ;  h : a ∈ range 190 ×ˢ range 190  ⊢ Rapid fun x => bb a.1 x * bb a.2 x
    simp only [mem_product,mem_range] at h; have:=bbt F _ h.1; have:=bbt F _ h.2; /-> h : a.1 < 190 ∧ a.2 < 190;  this✝ : Trial (bb a.1);  this : Trial (bb a.2) -/ fun_prop
  simp only [E]; rw [repulsion_sum_sum _ _ _ _ R R,ER,if_pos h]
  --> ⊢ ∑ i_1 ∈ range 190 ×ˢ range 190, UU i i_1.1 * UU j i_1.2 * ∑ j ∈ range 190 ×ˢ range 190, UU k j.1 * UU l j.2 * ∫ (x : Space) (y : Space), bb i_1.1 x * bb i_1.2 x * (bb j.1 y * bb j.2 y) / ‖x - y‖ = ∑ a ∈ range 190, ∑ b ∈ range 190, if UU i a * UU j b = 0 then 0 else UU i a * UU j b * ∑ c ∈ range 190, ∑ d ∈ range 190, if UU k c * UU l d = 0 then 0 else UU k c * UU l d * JS (ix a b) 0 0 0 (ix c d) 0 0 0
  simp only [lz,sum_product]
  --> ⊢ ∑ x ∈ range 190, ∑ x_1 ∈ range 190, UU i x * UU j x_1 * ∑ x_2 ∈ range 190, ∑ x_3 ∈ range 190, UU k x_2 * UU l x_3 * ∫ (x_4 : Space) (y : Space), bb x x_4 * bb x_1 x_4 * (bb x_2 y * bb x_3 y) / ‖x_4 - y‖ = ∑ x ∈ range 190, ∑ x_1 ∈ range 190, UU i x * UU j x_1 * ∑ x_2 ∈ range 190, ∑ x_3 ∈ range 190, UU k x_2 * UU l x_3 * JS (ix x x_1) 0 0 0 (ix x_2 x_3) 0 0 0
  refine sc fun a ha=>sc fun b hb=>congrArg _ (sc fun c hc=>sc fun d hd=>congrArg _ ?_)
  --> a : ℕ;  ha : a < 190;  b : ℕ;  hb : b < 190;  c : ℕ;  hc : c < 190;  d : ℕ;  hd : d < 190
  --> ⊢ ∫ (x : Space) (y : Space), bb a x * bb b x * (bb c y * bb d y) / ‖x - y‖ = JS (ix a b) 0 0 0 (ix c d) 0 0 0
  have A:=ixeq F ha hb; have B:=ixeq F hc hd
  --> A : 0 < de (ix a b) ∧ ∀ (x : Space), dnsy (ix a b) x = bb a x * bb b x
  --> B : 0 < de (ix c d) ∧ ∀ (x : Space), dnsy (ix c d) x = bb c x * bb d x
  simp only [←A.2,←B.2]; /-> ⊢ ∫ (x : Space) (y : Space), dnsy (ix a b) x * dnsy (ix c d) y / ‖x - y‖ = JS (ix a b) 0 0 0 (ix c d) 0 0 0 -/ exact JJeq A.1 B.1 ..
lemma two {u:Config 2→ℝ} (hu:Rapid u) : ∑p∈range 25,(2*(∑a∈range 160,∑b∈range 160,FF (p/5) (p%5) a b*((∫x,pp a b x*u x)*∫x,pp (p/5) (p%5) x*u x))-∑q∈range 25,RH (p/5) (p%5) (q/5) (q%5)*((∫x,pp (q/5) (q%5) x*u x)*∫x,pp (p/5) (p%5) x*u x))≤∫x,1/‖x 0-x 1‖*u x^2 ∨ ¬psd 25 fun p q=>RH (p/5) (p%5) (q/5) (q%5)-RF p q := by
  rw [or_iff_not_imp_right,not_not]; intro P
  --> P : psd 25 fun p q => RH (p / 5) (p % 5) (q / 5) (q % 5) - RF p q
  --> ⊢ ∑ p ∈ range 25, (2 * ∑ a ∈ range 160, ∑ b ∈ range 160, FF (p / 5) (p % 5) a b * ((∫ (x : Config 2), pp a b x * u x) * ∫ (x : Config 2), pp (p / 5) (p % 5) x * u x) - ∑ q ∈ range 25, RH (p / 5) (p % 5) (q / 5) (q % 5) * ((∫ (x : Config 2), pp (q / 5) (q % 5) x * u x) * ∫ (x : Config 2), pp (p / 5) (p % 5) x * u x)) ≤ ∫ (x : Config 2), 1 / ‖x 0 - x 1‖ * u x ^ 2
  let c (p:ℕ) := ∫x,pp (p/5) (p%5) x*u x
  have hc (p) : ∫x,pp (p/5) (p%5) x*u x=c p := rfl
  clear_value c
  have r:=ffr F; have r2:=ppr F
  --> r : ∀ (p : ℕ), Rapid (ff p);  r2 : ∀ (p q : ℕ), Rapid (pp p q)
  have A : ∫x,(2*((∑p∈range 25,c p*ff p x)*u x)-(∑p∈range 25,c p*ff p x)*((∑p∈range 25,c p*ff p x)*‖x 0-x 1‖))≤∫x,1/‖x 0-x 1‖*u x^2 := by
    refine integral_mono_ae (by fun_prop) (by fun_prop) ?_
    --> ⊢ (fun x => …) ≤ᵐ[volume] fun x => 1 / ‖x 0 - x 1‖ * u x ^ 2
    filter_upwards [ae_distinct] with x hx
    --> x : Config 2;  hx : ∀ (i j : Fin 2), i ≠ j → x i ≠ x j  ⊢ … ≤ 1 / ‖x 0 - x 1‖ * u x ^ 2
    have : 0<‖x 0-x 1‖ := norm_pos_iff.2 (sub_ne_zero.2 (hx 0 1 (by decide)))
    generalize ∑p∈range 25,c p*ff p x=s
    --> s : ℝ  ⊢ 2 * (s * u x) - s * (s * ‖x 0 - x 1‖) ≤ 1 / ‖x 0 - x 1‖ * u x ^ 2
    rw [one_div_mul_eq_div,le_div_iff₀ this]; /-> ⊢ (2 * (s * u x) - s * (s * ‖x 0 - x 1‖)) * ‖x 0 - x 1‖ ≤ u x ^ 2 -/ linarith [sq_nonneg (u x-s*‖x 0-x 1‖)]
  rw [integral_sub (by fun_prop) (by fun_prop),isw _ _ _ _ fun p _=>r p,integral_const_mul] at A
  --> A : (2 * ∫ (a : Config 2), (∑ p ∈ range 25, c p * ff p a) * u a) - ∑ i ∈ range 25, ∑ j ∈ range 25, (c i * ∫ (x : Config 2), ff i x * (ff j x * ‖x 0 - x 1‖)) * c j ≤ …
  have E : ∫x,(∑p∈range 25,c p*ff p x)*u x=∑p∈range 25,∑a∈range 160,∑b∈range 160,FF (p/5) (p%5) a b*((∫x,pp a b x*u x)*c p) := by
    simp only [ff,sum_mul,mul_assoc]
    --> ⊢ ∫ (x : Config 2), ∑ x_1 ∈ range 25, c x_1 * ∑ x_2 ∈ range 160, ∑ x_3 ∈ range 160, FF (x_1 / 5) (x_1 % 5) x_2 x_3 * (pp x_2 x_3 x * u x) = …
    simp (disch:=fun_prop) only [integral_finsetSum,integral_const_mul]
    --> ⊢ ∑ x ∈ range 25, c x * ∑ x_1 ∈ range 160, ∑ x_2 ∈ range 160, FF (x / 5) (x % 5) x_1 x_2 * ∫ (a : Config 2), pp x_1 x_2 a * u a = …
    simp only [mul_sum]; /-> ⊢ ∑ x ∈ range 25, ∑ x_1 ∈ range 160, ∑ i ∈ range 160, c x * (FF (x / 5) (x % 5) x_1 i * ∫ (a : Config 2), pp x_1 i a * u a) = … -/ exact sc fun _ _=>sc fun _ _=>sc fun _ _=>by ring
  have P:=P c
  have e (p q) (r:ℝ) : r*(c q*c p)=c p*r*c q := by ring
  rw [E,sc fun p _=>sc fun q h=>congrArg (c p*·*c q) (RFeq F p q h)] at A
  --> A : 2 * ∑ p ∈ range 25, ∑ a ∈ range 160, ∑ b ∈ range 160, FF (p / 5) (p % 5) a b * ((∫ (x : Config 2), pp a b x * u x) * c p) - ∑ i ∈ range 25, ∑ i_1 ∈ range 25, c i * RF i i_1 * c i_1 ≤ …
  simp only [hc,e,mul_sub,sub_mul,sum_sub_distrib,←mul_sum] at P ⊢; linarith
end
end

-- Module MB
section
noncomputable section
open QM Numerics Finset
set_option maxHeartbeats 1000000
local notation "⟪" x "," y "⟫" => inner ℝ x y
lemma bt01 (A p) : bt A p=0 ∨ bt A p=1 := by unfold bt; omega
lemma fl1 : ∀p<10,∀A<1024, fl A p<1024 ∧ fl (fl A p) p=A := by decide +kernel
lemma flx : ∀p<10,∀A<1024,fl A p=A^^^2^p := by decide +kernel
lemma fl2 : ∀p<10,∀q<10,∀A<1024, fl (fl A p) q=fl (fl A q) p ∧ bt (fl A p) q=if q=p then 1-bt A q else bt A q := by
  intro p hp q hq A a
  --> p : ℕ;  hp : p < 10;  q : ℕ;  hq : q < 10;  A : ℕ;  a : A < 1024
  rw [flx q hq _ (fl1 p hp A a).1,flx p hp _ (fl1 q hq A a).1,flx p hp A a,flx q hq A a]
  --> ⊢ A ^^^ 2 ^ p ^^^ 2 ^ q = A ^^^ 2 ^ q ^^^ 2 ^ p ∧ bt (A ^^^ 2 ^ p) q = if q = p then 1 - bt A q else bt A q
  refine ⟨by ac_rfl,?_⟩
  --> ⊢ bt (A ^^^ 2 ^ p) q = if q = p then 1 - bt A q else bt A q
  simp only [bt,←Nat.toNat_testBit,Nat.testBit_xor,Nat.testBit_two_pow,eq_comm (a:=p)]
  --> ⊢ (A.testBit q ^^ decide (q = p)).toNat = if q = p then 1 - (A.testBit q).toNat else (A.testBit q).toNat
  cases A.testBit q <;> by_cases h:q=p <;> simp [h]
structure Inv' (f:ℕ→ℕ) : Prop where
  lt : ∀A<1024,f A<1024
  inv : ∀A<1024,f (f A)=A
  cm : ∀p<10,∀A<1024,f (fl A p)=fl (f A) p
lemma inv0 : Inv' fun A=>A := ⟨by simp,by simp,by simp⟩
lemma Inv'.s {f p} (h:Inv' f) (hp:p<10) : Inv' fun A=>fl (f A) p :=
  ⟨fun A a=>(fl1 p hp _ (h.lt A a)).1,fun A a=>by rw [h.cm p hp _ (h.lt A a),h.inv A a,(fl1 p hp A a).2],
   fun q hq A a=>by rw [h.cm q hq A a,(fl2 p hp q hq _ (h.lt A a)).1]⟩
lemma Inv'.sum {f} (h:Inv' f) (g:ℕ→ℝ) : ∑A∈range 1024,g (f A)=∑A∈range 1024,g A := by
  apply sum_nbij' f f <;> simp only [mem_range]
  --> ⊢ ∀ a < 1024, f a < 1024
  exacts [h.lt,h.lt,h.inv,h.inv,by simp]
structure CAR where
  (a c T : ℕ → Module.End ℝ Fock)
  adj : ∀p u w, ⟪c p u,w⟫=⟪u,a p w⟫
  aa : ∀p q u,a p (a q u)= -a q (a p u)
  cc : ∀p q u,c p (c q u)= -c q (c p u)
  ac : ∀p<320,∀q<320,∀u,a p (c q u)=dl p q•u-c q (a p u)
  ta : ∀s p u,T s (a p u)=a p (T s u)-dl (p%2) s•a p u
  tc : ∀s p u,T s (c p u)=c p (T s u)+dl (p%2) s•c p u
  le : ∀s u,∑p∈range 320 with p%2=s,‖a p u‖^2≤⟪u,T s u⟫
namespace CAR
variable (m:CAR)
def n (p:ℕ) : Module.End ℝ Fock := m.c p*m.a p
def e (p b:ℕ) : Module.End ℝ Fock := if b=0 then 1-m.n p else m.n p
def P (A:ℕ) : ℕ→Module.End ℝ Fock
  | 0=>1
  | k+1=>m.e k (bt A k)*P A k
lemma adj' (p u w) : ⟪u,m.c p w⟫=⟪m.a p u,w⟫ := by rw [real_inner_comm,m.adj,real_inner_comm]
lemma zz {u:Fock} (h:u= -u) : u=0 := by
  have : u=(1/2:ℝ)•(u- -u) := by module
  rwa [←h,sub_self,smul_zero] at this
lemma a2 (p u) : m.a p (m.a p u)=0 := zz (m.aa ..)
lemma ea {p q} (hp:p<320) (hq:q<320) (b u) : m.e q b (m.a p u)=m.a p (m.e q (if q=p then 1-b else b) u) := by
  by_cases h:q=p
  --> h : q = p
  · subst h; /-> hp : q < 320  ⊢ (m.e q b) ((m.a q) u) = (m.a q) ((m.e q (if q = q then 1 - b else b)) u) -/ rcases b with _|b <;> simp [e,n,m.ac q hq q hq,a2,dl]
  --> h : ¬q = p
  · by_cases hb:b=0 <;> simp [e,n,h,hb,m.ac p hp q hq,dl,Ne.symm h,m.aa q p]
lemma es (p b u w) : ⟪m.e p b u,w⟫=⟪u,m.e p b w⟫ := by
  unfold e; /-> ⊢ ⟪(if b = 0 then 1 - m.n p else m.n p) u,w⟫ = ⟪u,(if b = 0 then 1 - m.n p else m.n p) w⟫ -/ split <;> simp [n,inner_sub_left,inner_sub_right,m.adj,adj']
lemma nn {p} (hp:p<320) (u) : m.n p (m.n p u)=m.n p u := by simp [n,m.ac p hp p hp,a2,dl]
lemma ee {p q} (hp:p<320) (hq:q<320) (b d u) : m.e p b (m.e q d u)=m.e q d (m.e p b u) := by
  have : m.n p (m.n q u)=m.n q (m.n p u) := by
    by_cases h:p=q
    --> h : p = q
    · rw [h]
    --> h : ¬p = q
    · simp [n,m.ac p hp q hq,m.ac q hq p hp,dl,h,Ne.symm h,m.aa p q,m.cc p q]
  unfold e; split_ifs <;> simp [this]
  --> h✝¹ : b = 0;  h✝ : d = 0
  --> ⊢ u - (m.n q) u - ((m.n p) u - (m.n q) ((m.n p) u)) = u - (m.n p) u - ((m.n q) u - (m.n q) ((m.n p) u))
  abel
lemma eP {p k} (hp:p<320) (hk:k≤10) (b A u) : m.e p b (m.P A k u)=m.P A k (m.e p b u) := by
  induction k with
  --> hk : 0 ≤ 10  ⊢ (m.e p b) ((m.P A 0) u) = (m.P A 0) ((m.e p b) u)
  | zero=>rfl
  --> ih : k ≤ 10 → (m.e p b) ((m.P A k) u) = (m.P A k) ((m.e p b) u);  hk : k + 1 ≤ 10
  --> ⊢ (m.e p b) ((m.P A (k + 1)) u) = (m.P A (k + 1)) ((m.e p b) u)
  | succ k ih=>simp only [P,Module.End.mul_apply]; /-> ⊢ (m.e p b) ((m.e k (bt A k)) ((m.P A k) u)) = (m.e k (bt A k)) ((m.P A k) ((m.e p b) u)) -/ rw [m.ee hp (by omega),ih (by omega)]
lemma Ps {k} (hk:k≤10) (A u w) : ⟪m.P A k u,m.P A k w⟫=⟪u,m.P A k w⟫ := by
  induction k generalizing w with
  --> hk : 0 ≤ 10  ⊢ ⟪(m.P A 0) u,(m.P A 0) w⟫ = ⟪u,(m.P A 0) w⟫
  | zero=>rfl
  | succ k ih=>
    --> ih : k ≤ 10 → ∀ (w : Fock), ⟪(m.P A k) u,(m.P A k) w⟫ = ⟪u,(m.P A k) w⟫;  hk : k + 1 ≤ 10
    --> ⊢ ⟪(m.P A (k + 1)) u,(m.P A (k + 1)) w⟫ = ⟪u,(m.P A (k + 1)) w⟫
    have h (b u) : m.e k b (m.e k b u)=m.e k b u := by unfold e; /-> ⊢ (if b = 0 then 1 - m.n k else m.n k) ((if b = 0 then 1 - m.n k else m.n k) u) = (if b = 0 then 1 - m.n k else m.n k) u -/ split <;> simp [m.nn (p:=k) (by omega)]
    simp only [P,Module.End.mul_apply]; /-> ⊢ ⟪(m.e k (bt A k)) ((m.P A k) u),(m.e k (bt A k)) ((m.P A k) w)⟫ = ⟪u,(m.e k (bt A k)) ((m.P A k) w)⟫ -/ rw [es,h,m.eP (by omega) (by omega),ih (by omega)]
lemma nP {p k} (hp:p<k) (hk:k≤10) (A u) : m.n p (m.P A k u)=(bt A p:ℝ)•m.P A k u := by
  induction k with
  --> hp : p < 0;  hk : 0 ≤ 10  ⊢ (m.n p) ((m.P A 0) u) = ↑(bt A p) • (m.P A 0) u
  | zero=>omega
  | succ k ih=>
    --> ih : p < k → k ≤ 10 → (m.n p) ((m.P A k) u) = ↑(bt A p) • (m.P A k) u;  hp : p < k + 1
    --> hk : k + 1 ≤ 10  ⊢ (m.n p) ((m.P A (k + 1)) u) = ↑(bt A p) • (m.P A (k + 1)) u
    simp only [P,Module.End.mul_apply]
    --> ⊢ (m.n p) ((m.e k (bt A k)) ((m.P A k) u)) = ↑(bt A p) • (m.e k (bt A k)) ((m.P A k) u)
    by_cases h:p=k
    --> h : p = k
    · subst h; /-> ih : p < p → p ≤ 10 → (m.n p) ((m.P A p) u) = ↑(bt A p) • (m.P A p) u;  hp : p < p + 1;  hk : p + 1 ≤ 10  ⊢ (m.n p) ((m.e p (bt A p)) ((m.P A p) u)) = ↑(bt A p) • (m.e p (bt A p)) ((m.P A p) u) -/ rcases bt01 A p with h|h <;> simp [h,e,m.nn (p:=p) (by omega)]
    --> h : ¬p = k
    · refine (m.ee (p:=p) (q:=k) (by omega) (by omega) 1 _ _).trans ?_
      --> ⊢ (m.e k (bt A k)) ((m.e p 1) ((m.P A k) u)) = ↑(bt A p) • (m.e k (bt A k)) ((m.P A k) u)
      rw [←map_smul,←ih (by omega) (by omega)]; /-> ⊢ (m.e k (bt A k)) ((m.e p 1) ((m.P A k) u)) = (m.e k (bt A k)) ((m.n p) ((m.P A k) u)) -/ rfl
lemma Pc {A B k} (h:∀p<k,bt A p=bt B p) : m.P A k=m.P B k := by
  induction k with
  --> h : ∀ p < 0, bt A p = bt B p  ⊢ m.P A 0 = m.P B 0
  | zero=>rfl
  --> ih : (∀ p < k, bt A p = bt B p) → m.P A k = m.P B k;  h : ∀ p < k + 1, bt A p = bt B p
  --> ⊢ m.P A (k + 1) = m.P B (k + 1)
  | succ k ih=>simp only [P]; /-> ⊢ m.e k (bt A k) * m.P A k = m.e k (bt B k) * m.P B k -/ rw [h k (by omega),ih fun p _=>h p (by omega)]
lemma sumP (k u) : ∑A∈range (2^k),m.P A k u=u := by
  induction k with
  --> ⊢ ∑ A ∈ range (2 ^ 0), (m.P A 0) u = u
  | zero=>simp [P]
  | succ k ih=>
    --> ih : ∑ A ∈ range (2 ^ k), (m.P A k) u = u  ⊢ ∑ A ∈ range (2 ^ (k + 1)), (m.P A (k + 1)) u = u
    rw [pow_succ,mul_two,sum_range_add,←sum_add_distrib]
    --> ⊢ ∑ x ∈ range (2 ^ k), ((m.P x (k + 1)) u + (m.P (2 ^ k + x) (k + 1)) u) = u
    refine (sum_congr rfl fun A a=>?_).trans ih
    --> A : ℕ;  a : A ∈ range (2 ^ k)  ⊢ (m.P A (k + 1)) u + (m.P (2 ^ k + A) (k + 1)) u = (m.P A k) u
    have a:=Nat.div_eq_of_lt (mem_range.1 a)
    --> a : A / 2 ^ k = 0
    have : m.P (2^k+A) k=m.P A k := m.Pc fun p hp=>by
      --> p : ℕ;  hp : p < k  ⊢ bt (2 ^ k + A) p = bt A p
      have := congrArg Bool.toNat (Nat.testBit_two_pow_add_gt hp A)
      --> this : ((2 ^ k + A).testBit p).toNat = (A.testBit p).toNat
      simpa only [Nat.toNat_testBit,bt] using this
    simp [P,this,bt,a,e]
lemma Pa {p k A B} (hp:p<320) (hk:k≤10) (h:∀q<10,bt B q=if q=p then 1-bt A q else bt A q) (u) : m.P A k (m.a p u)=m.a p (m.P B k u) := by
  induction k with
  --> hk : 0 ≤ 10  ⊢ (m.P A 0) ((m.a p) u) = (m.a p) ((m.P B 0) u)
  | zero=>rfl
  --> ih : k ≤ 10 → (m.P A k) ((m.a p) u) = (m.a p) ((m.P B k) u);  hk : k + 1 ≤ 10
  --> ⊢ (m.P A (k + 1)) ((m.a p) u) = (m.a p) ((m.P B (k + 1)) u)
  | succ k ih=>simp only [P,Module.End.mul_apply]; /-> ⊢ (m.e k (bt A k)) ((m.P A k) ((m.a p) u)) = (m.a p) ((m.e k (bt B k)) ((m.P B k) u)) -/ rw [ih (by omega),m.ea hp (by omega),h k (by omega)]
attribute [irreducible] P
abbrev v (A:ℕ) := m.P A 10
lemma va {p A} (hp:p<10) (a:A<1024) (u) : m.v A (m.a p u)=m.a p (m.v (fl A p) u) :=
  m.Pa (by omega) le_rfl (fun q hq=>(fl2 p hp q hq A a).2) u
lemma av {p A} (hp:p<10) (a:A<1024) (u) : m.v (fl A p) (m.a p u)=m.a p (m.v A u) := by
  rw [m.va hp (fl1 p hp A a).1,(fl1 p hp A a).2]
lemma vo {p A} (hp:p∈range 310) (u) : m.v A (m.a (10+p) u)=m.a (10+p) (m.v A u) :=
  m.Pa (by simp at hp; omega) le_rfl (fun q hq=>by rw [if_neg (by omega)]) u
lemma na {p} (hp:p<10) (A u) : ‖m.a p (m.v A u)‖^2=bt A p*‖m.v A u‖^2 := by
  rw [←real_inner_self_eq_norm_sq,←m.adj]
  --> ⊢ ⟪(m.c p) ((m.a p) ((m.v A) u)),(m.v A) u⟫ = ↑(bt A p) * ‖(m.v A) u‖ ^ 2
  change ⟪m.n p _,_⟫=_
  --> ⊢ ⟪(m.n p) ((m.v A) u),(m.v A) u⟫ = ↑(bt A p) * ‖(m.v A) u‖ ^ 2
  rw [m.nP hp le_rfl,real_inner_smul_left,real_inner_self_eq_norm_sq]
lemma na1 {p} (hp:p<10) (A u) : ‖m.a p (m.v A u)‖=bt A p*‖m.v A u‖ := by
  rw [←sq_eq_sq₀ (by positivity) (by positivity),m.na hp]; /-> ⊢ ↑(bt A p) * ‖(m.v A) u‖ ^ 2 = (↑(bt A p) * ‖(m.v A) u‖) ^ 2 -/ rcases bt01 A p with h|h <;> simp [h]
lemma split {f} (h:Inv' f) (u w) : ⟪u,w⟫=∑A∈range 1024,⟪m.v (f A) u,m.v (f A) w⟫ := by
  rw [h.sum fun A=>⟪m.v A u,m.v A w⟫]; simp only [m.Ps le_rfl,←inner_sum]
  --> ⊢ ⟪u,w⟫ = ⟪u,∑ i ∈ range 1024, (m.P i 10) w⟫
  exact congrArg _ (m.sumP 10 w).symm
lemma nsplit {f} (h:Inv' f) (u) : ‖u‖^2=∑A∈range 1024,‖m.v (f A) u‖^2 := by
  simpa only [real_inner_self_eq_norm_sq] using m.split h u u
lemma vs (A u w) : ⟪m.v A u,w⟫=⟪u,m.v A w⟫ := by
  rw [real_inner_comm,←m.Ps le_rfl,real_inner_comm,m.Ps le_rfl]
lemma nc {p A} (hp:p<10) (a:A<1024) (u) : ‖m.v (fl A p) (m.c p u)‖=(1-bt A p)*‖m.v A u‖ := by
  have h (w) : ⟪m.v (fl A p) (m.c p u),w⟫=⟪m.c p (m.v A u),w⟫ := by rw [vs,m.adj,m.adj,vs,m.va hp a]
  rw [←sq_eq_sq₀ (by positivity) (by rcases bt01 A p with h|h <;> simp [h]),←real_inner_self_eq_norm_sq,h,real_inner_comm,h,m.adj,m.ac p (by omega) p (by omega),inner_sub_right,adj']
  --> ⊢ ⟪(m.v A) u,dl p p • (m.v A) u⟫ - ⟪(m.a p) ((m.v A) u),(m.a p) ((m.v A) u)⟫ = ((1 - ↑(bt A p)) * ‖(m.v A) u‖) ^ 2
  rcases bt01 A p with h|h <;> simp [dl,m.na hp,h]
def Has (u:Fock) (k:ℝ) := m.T 0 u+m.T 1 u=k•u
lemma TP (s A k u) : m.T s (m.P A k u)=m.P A k (m.T s u) := by
  induction k with
  --> ⊢ (m.T s) ((m.P A 0) u) = (m.P A 0) ((m.T s) u)
  | zero=>simp [P]
  --> ih : (m.T s) ((m.P A k) u) = (m.P A k) ((m.T s) u)
  --> ⊢ (m.T s) ((m.P A (k + 1)) u) = (m.P A (k + 1)) ((m.T s) u)
  | succ k ih=>simp only [P,e]; /-> ⊢ (m.T s) (((if bt A k = 0 then 1 - m.n k else m.n k) * m.P A k) u) = ((if bt A k = 0 then 1 - m.n k else m.n k) * m.P A k) ((m.T s) u) -/ split <;> simp [n,m.tc,m.ta,ih]
lemma hasa {u k} (h:m.Has u k) (p) : m.Has (m.a p u) (k-1) := by
  have := congrArg (m.a p) h
  --> this : (m.a p) ((m.T 0) u + (m.T 1) u) = (m.a p) (k • u)
  simp only [map_add,map_smul] at this
  --> this : (m.a p) ((m.T 0) u) + (m.a p) ((m.T 1) u) = k • (m.a p) u
  rcases Nat.mod_two_eq_zero_or_one p with h|h <;> simp [Has,m.ta,dl,h,sub_smul,←this] <;> abel
lemma tot {u k} (h:m.Has u k) : ∑p∈range 320,‖m.a p u‖^2≤k*‖u‖^2 := by
  have := add_le_add (m.le 0 u) (m.le 1 u)
  --> this : ∑ p ∈ range 320 with p % 2 = 0, ‖(m.a p) u‖ ^ 2 + ∑ p ∈ range 320 with p % 2 = 1, ‖(m.a p) u‖ ^ 2 ≤ ⟪u,(m.T 0) u⟫ + ⟪u,(m.T 1) u⟫
  rw [←inner_add_right,h,real_inner_smul_right,real_inner_self_eq_norm_sq] at this
  --> this : … ≤ k * ‖u‖ ^ 2
  rw [←sum_filter_add_sum_filter_not _ (fun p=>p%2=0)]
  --> ⊢ ∑ x ∈ range 320 with x % 2 = 0, ‖(m.a x) u‖ ^ 2 + ∑ x ∈ range 320 with ¬x % 2 = 0, ‖(m.a x) u‖ ^ 2 ≤ k * ‖u‖ ^ 2
  simpa only [Nat.mod_two_not_eq_zero] using this
lemma out {u k} (h:m.Has u k) (A) : ∑p∈range 310,‖m.v A (m.a (10+p) u)‖^2≤(k-(∑p∈range 10,bt A p:ℕ))*‖m.v A u‖^2 := by
  have := m.tot (u:=m.v A u) (k:=k) (by unfold Has at *; /-> h : (m.T 0) u + (m.T 1) u = k • u  ⊢ (m.T 0) ((m.v A) u) + (m.T 1) ((m.v A) u) = k • (m.v A) u -/ rw [TP,TP,←map_add,h,map_smul])
  --> this : ∑ p ∈ range 320, ‖(m.a p) ((m.v A) u)‖ ^ 2 ≤ k * ‖(m.v A) u‖ ^ 2
  rw [sum_range_add _ 10 310,sum_congr rfl fun p hp=>m.na (mem_range.1 hp) A u,←sum_mul] at this
  --> this : (∑ i ∈ range 10, ↑(bt A i)) * ‖(m.v A) u‖ ^ 2 + ∑ x ∈ range 310, ‖(m.a (10 + x)) ((m.v A) u)‖ ^ 2 ≤ k * ‖(m.v A) u‖ ^ 2
  rw [sum_congr rfl fun p hp=>by rw [m.vo hp]]
  --> ⊢ ∑ p ∈ range 310, ‖(m.a (10 + p)) ((m.v A) u)‖ ^ 2 ≤ (k - ↑(∑ p ∈ range 10, bt A p)) * ‖(m.v A) u‖ ^ 2
  push_cast; /-> ⊢ ∑ p ∈ range 310, ‖(m.a (10 + p)) ((m.v A) u)‖ ^ 2 ≤ (k - ∑ x ∈ range 10, ↑(bt A x)) * ‖(m.v A) u‖ ^ 2 -/ linarith
lemma out7 {u} (h:m.Has u 7) (A) : ∑p∈range 310,‖m.v A (m.a (10+p) u)‖^2≤ko A*‖m.v A u‖^2 := by
  refine (m.out h A).trans (mul_le_mul_of_nonneg_right ?_ (sq_nonneg _))
  --> ⊢ 7 - ↑(∑ p ∈ range 10, bt A p) ≤ ↑(ko A)
  rw [sub_le_iff_le_add]; norm_cast; unfold ko; /-> ⊢ 7 ≤ 7 - ∑ p ∈ range 10, bt A p + ∑ p ∈ range 10, bt A p -/ omega
lemma out6 {u} (h:m.Has u 7) (A) : ∑p∈range 310,∑q∈range 310,‖m.v A (m.a (10+q) (m.a (10+p) u))‖^2≤((ko A-1:ℕ):ℝ)*ko A*‖m.v A u‖^2 := by
  rw [mul_assoc]; refine le_trans ?_ (mul_le_mul_of_nonneg_left (m.out7 h A) (by positivity))
  --> ⊢ … ≤ ↑(ko A - 1) * ∑ p ∈ range 310, ‖(m.v A) ((m.a (10 + p)) u)‖ ^ 2
  rw [mul_sum]; refine sum_le_sum fun p _=>(m.out (m.hasa h _) A).trans (mul_le_mul_of_nonneg_right ?_ (sq_nonneg _))
  --> p : ℕ;  x✝ : p ∈ range 310  ⊢ 7 - 1 - ↑(∑ p ∈ range 10, bt A p) ≤ ↑(ko A - 1)
  rw [sub_le_iff_le_add,sub_le_iff_le_add]; norm_cast; unfold ko; /-> ⊢ 7 ≤ 7 - ∑ p ∈ range 10, bt A p - 1 + ∑ p ∈ range 10, bt A p + 1 -/ omega
lemma dead {u A} (h:m.T 1 u=(2:ℝ)•u) (a:2<bt A 1+bt A 3+bt A 5+bt A 7+bt A 9) : ‖m.v A u‖=0 := by
  have := (sum_le_sum_of_subset_of_nonneg (s:={1,3,5,7,9}) (by decide +kernel) (fun _ _ _=>sq_nonneg _)).trans (m.le 1 (m.v A u))
  --> this : ∑ i ∈ {1, 3, 5, 7, 9}, ‖(m.a i) ((m.v A) u)‖ ^ 2 ≤ ⟪(m.v A) u,(m.T 1) ((m.v A) u)⟫
  rw [TP,h,map_smul,real_inner_smul_right] at this
  --> this : ∑ i ∈ {1, 3, 5, 7, 9}, ‖(m.a i) ((m.v A) u)‖ ^ 2 ≤ 2 * ⟪(m.v A) u,(m.P A 10) u⟫
  simp [m.na] at this
  --> this : ↑(bt A 1) * ‖(m.v A) u‖ ^ 2 + (↑(bt A 3) * ‖(m.v A) u‖ ^ 2 + (↑(bt A 5) * ‖(m.v A) u‖ ^ 2 + (↑(bt A 7) * ‖(m.v A) u‖ ^ 2 + ↑(bt A 9) * ‖(m.v A) u‖ ^ 2))) ≤ 2 * ‖(m.v A) u‖ ^ 2
  have a : (3:ℝ)≤bt A 1+bt A 3+bt A 5+bt A 7+bt A 9 := by exact_mod_cast a
  apply sq_eq_zero_iff.1; unfold v at *; /-> this : ↑(bt A 1) * ‖(m.P A 10) u‖ ^ 2 + (↑(bt A 3) * ‖(m.P A 10) u‖ ^ 2 + (↑(bt A 5) * ‖(m.P A 10) u‖ ^ 2 + (↑(bt A 7) * ‖(m.P A 10) u‖ ^ 2 + ↑(bt A 9) * ‖(m.P A 10) u‖ ^ 2))) ≤ 2 * ‖(m.P A 10) u‖ ^ 2  ⊢ ‖(m.P A 10) u‖ ^ 2 = 0 -/ nlinarith [sq_nonneg ‖m.P A 10 u‖]
def LB (u:Fock) (x:ℝ) (d:ℕ→ℝ) := 0≤x+∑A∈range 1024,d A*‖m.v A u‖^2
variable {m} {u:Fock}
lemma LB.add {x y d e} (h:m.LB u x d) (g:m.LB u y e) : m.LB u (x+y) fun A=>d A+e A := by
  simp only [LB,add_mul,sum_add_distrib] at *; /-> h : 0 ≤ x + ∑ A ∈ range 1024, d A * ‖(m.v A) u‖ ^ 2;  g : 0 ≤ y + ∑ A ∈ range 1024, e A * ‖(m.v A) u‖ ^ 2  ⊢ 0 ≤ x + y + (∑ x ∈ range 1024, d x * ‖(m.v x) u‖ ^ 2 + ∑ x ∈ range 1024, e x * ‖(m.v x) u‖ ^ 2) -/ linarith
lemma LB.mul {x d} {t:ℝ} (g:0≤t) (h:m.LB u x d) : m.LB u (t*x) fun A=>t*d A := by
  simp only [LB,mul_assoc,←mul_sum,←mul_add]; /-> ⊢ 0 ≤ t * (x + ∑ i ∈ range 1024, d i * ‖(m.v i) u‖ ^ 2) -/ exact mul_nonneg g h
lemma LB.sum {n} {x:ℕ→ℝ} {d:ℕ→ℕ→ℝ} (h:∀p<n,m.LB u (x p) (d p)) : m.LB u (∑p∈range n,x p) fun A=>∑p∈range n,d p A := by
  simp only [LB,sum_mul]; rw [sum_comm,←sum_add_distrib]; /-> ⊢ 0 ≤ ∑ x_1 ∈ range n, (x x_1 + ∑ x ∈ range 1024, d x_1 x * ‖(m.v x) u‖ ^ 2) -/ exact sum_nonneg fun p hp=>h p (mem_range.1 hp)
lemma cs {ι} (s:Finset ι) (c:ι→ℝ) (w:ι→Fock) (y:Fock) {k x:ℝ} (hx:0≤x) (h:∑i∈s,‖w i‖^2≤k*x^2) : |∑i∈s,c i*⟪w i,y⟫|≤√(∑i∈s,c i^2)*(√k*x)*‖y‖ := by
  have h := Real.sqrt_le_sqrt h
  --> h : √(∑ i ∈ s, ‖w i‖ ^ 2) ≤ √(k * x ^ 2)
  rw [Real.sqrt_mul' _ (sq_nonneg _),Real.sqrt_sq hx] at h
  --> h : √(∑ i ∈ s, ‖w i‖ ^ 2) ≤ √k * x
  have g := Real.sum_mul_le_sqrt_mul_sqrt s (fun i=>|c i|) fun i=>‖w i‖
  --> g : ∑ i ∈ s, |c i| * ‖w i‖ ≤ √(∑ i ∈ s, |c i| ^ 2) * √(∑ i ∈ s, ‖w i‖ ^ 2)
  simp only [sq_abs] at g
  --> g : ∑ i ∈ s, |c i| * ‖w i‖ ≤ √(∑ x ∈ s, c x ^ 2) * √(∑ i ∈ s, ‖w i‖ ^ 2)
  grw [←h,←g,abs_sum_le_sum_abs,sum_mul]
  --> ⊢ ∑ i ∈ s, |c i * ⟪w i,y⟫| ≤ ∑ i ∈ s, |c i| * ‖w i‖ * ‖y‖
  refine sum_le_sum fun i _=>?_
  --> i : ι;  x✝ : i ∈ s  ⊢ |c i * ⟪w i,y⟫| ≤ |c i| * ‖w i‖ * ‖y‖
  grw [abs_mul,abs_real_inner_le_norm,mul_assoc]
variable {z:ℕ} (hw:∀A<1024,0<wt z A)
include hw
lemma schur {f} (hf:Inv' f) (c y:ℕ→ℝ) (hc:∀A,0≤c A) (h:∀A<1024,|y A|≤c A*(‖m.v (f A) u‖*‖m.v A u‖)) : m.LB u (∑A∈range 1024,y A) fun A=>sch z A (f A) (c A) (c (f A)) := by
  simp only [LB,sch,add_mul,add_div,sum_add_distrib]
  --> ⊢ 0 ≤ ∑ A ∈ range 1024, y A + (∑ x ∈ range 1024, c x * wt z (f x) / wt z x / 2 * ‖(m.v x) u‖ ^ 2 + ∑ x ∈ range 1024, c (f x) * wt z (f x) / wt z x / 2 * ‖(m.v x) u‖ ^ 2)
  rw [←hf.sum fun A=>c (f A)*wt z (f A)/wt z A/2*‖m.v A u‖^2,←sum_add_distrib,←sum_add_distrib]
  --> ⊢ 0 ≤ ∑ x ∈ range 1024, (y x + (… + c (f (f x)) * wt z (f (f x)) / wt z (f x) / 2 * ‖(m.v (f x)) u‖ ^ 2))
  refine sum_nonneg fun A a=>?_
  --> A : ℕ;  a : A ∈ range 1024
  --> ⊢ 0 ≤ y A + (c A * wt z (f A) / wt z A / 2 * ‖(m.v A) u‖ ^ 2 + c (f (f A)) * wt z (f (f A)) / wt z (f A) / 2 * ‖(m.v (f A)) u‖ ^ 2)
  rw [mem_range] at a
  --> a : A < 1024
  rw [hf.inv A a]
  --> ⊢ 0 ≤ y A + (… + c A * wt z A / wt z (f A) / 2 * ‖(m.v (f A)) u‖ ^ 2)
  have h1:=hw A a; have h2:=hw _ (hf.lt A a); have h3:=hc A
  --> h1 : 0 < wt z A;  h2 : 0 < wt z (f A);  h3 : 0 ≤ c A
  grw [←(abs_le.1 (h A a)).1]
  --> ⊢ 0 ≤ -(c A * (‖(m.v (f A)) u‖ * ‖(m.v A) u‖)) + …
  have : 0≤c A*(wt z (f A)*‖m.v A u‖-wt z A*‖m.v (f A) u‖)^2/(2*wt z A*wt z (f A)) := by positivity
  refine this.trans_eq ?_; field_simp; /-> ⊢ c A * (wt z (f A) * ‖(m.v A) u‖ - wt z A * ‖(m.v (f A)) u‖) ^ 2 = c A * (-(wt z (f A) * ‖(m.v A) u‖ * wt z A * ‖(m.v (f A)) u‖ * 2) + (wt z (f A) ^ 2 * ‖(m.v A) u‖ ^ 2 + wt z A ^ 2 * ‖(m.v (f A)) u‖ ^ 2)) -/ ring
lemma fam (hu:m.Has u 7) {f} (hf:Inv' f) (c:ℕ→ℕ→ℝ) (g:ℕ→ℝ) (w) (g0:∀A,0≤g A) (h:∀A<1024,‖m.v (f A) w‖=g A*‖m.v A u‖) :
  m.LB u (∑j∈range 320,∑A∈range 1024,c A j*⟪m.v (f A) (m.a j u),m.v (f A) w⟫) fun A=>
   (∑j∈range 10,let i:=fun A=>|c A j| *bt (fl (f A) j) j*g A; sch z A (fl (f A) j) (i A) (i (fl (f A) j)))+
   (let o:=fun A=>√(∑j∈range 310,c A (10+j)^2)*√(ko (f A))*g A; sch z A (f A) (o A) (o (f A))) := by
  rw [sum_range_add _ 10 310]
  --> ⊢ m.LB u (∑ x ∈ range 10, ∑ A ∈ range 1024, c A x * ⟪(m.v (f A)) ((m.a x) u),(m.v (f A)) w⟫ + ∑ x ∈ range 310, ∑ A ∈ range 1024, c A (10 + x) * ⟪(m.v (f A)) ((m.a (10 + x)) u),(m.v (f A)) w⟫) …
  refine .add (.sum fun j hj=>?_) ?_
  --> j : ℕ;  hj : j < 10
  --> ⊢ m.LB u (∑ A ∈ range 1024, c A j * ⟪(m.v (f A)) ((m.a j) u),(m.v (f A)) w⟫) fun A => …
  · refine schur hw (hf.s hj) (fun A=>|c A j| *bt (fl (f A) j) j*g A) _ (fun A=>by have:=g0 A; positivity) fun A a=>?_
    --> A : ℕ;  a : A < 1024  ⊢ |…| ≤ … * (‖(m.v (fl (f A) j)) u‖ * ‖(m.v A) u‖)
    grw [abs_mul,abs_real_inner_le_norm,h A a,m.va hj (hf.lt A a),m.na1 hj]; apply le_of_eq; /-> ⊢ |c A j| * (↑(bt (fl (f A) j) j) * ‖(m.v (fl (f A) j)) u‖ * (g A * ‖(m.v A) u‖)) = … -/ ring
  --> ⊢ m.LB u (∑ x ∈ range 310, …) fun A => …
  · rw [sum_comm]
    --> ⊢ m.LB u (∑ y ∈ range 1024, ∑ x ∈ range 310, c y (10 + x) * ⟪(m.v (f y)) ((m.a (10 + x)) u),(m.v (f y)) w⟫) …
    refine schur hw hf (fun A=>√(∑j∈range 310,c A (10+j)^2)*√(ko (f A))*g A) _ (fun A=>by have:=g0 A; positivity) fun A a=>?_
    --> A : ℕ;  a : A < 1024
    --> ⊢ |∑ x ∈ range 310, c A (10 + x) * ⟪(m.v (f A)) ((m.a (10 + x)) u),(m.v (f A)) w⟫| ≤ … * (‖(m.v (f A)) u‖ * ‖(m.v A) u‖)
    refine (cs _ _ _ _ (norm_nonneg _) (m.out7 hu _)).trans_eq ?_
    --> ⊢ √(∑ i ∈ range 310, c A (10 + i) ^ 2) * (√↑(ko (f A)) * ‖(m.v (f A)) u‖) * ‖(m.v (f A)) w‖ = …
    rw [h A a]; /-> ⊢ … * (g A * ‖(m.v A) u‖) = … -/ ring
omit hw in
def Γ (m:CAR) (u:Fock) (p q a b:ℕ) : ℝ := ⟪m.a b (m.a a u),m.a q (m.a p u)⟫
lemma big (hu:m.Has u 7) : m.LB u (∑p∈range 10,(hd p*‖m.a p u‖^2+
  (∑j∈range 320,(h1 p j*⟪m.a j u,m.a p u⟫+tt z*∑q∈range 10,G1 p q j*m.Γ u p q j q))+
  tt z*∑q∈range 10,(Gd p q*m.Γ u p q p q+(∑r∈range 10,∑j∈range 320,G2 p q r j*m.Γ u p q j r)+∑a∈range 310,∑b∈range 310,G3 p q a b*m.Γ u p q (10+a) (10+b)))) (LL z) := by
  unfold LL
  --> ⊢ m.LB u … fun A => ∑ p ∈ range 10, (hd p * -↑(bt A p) + L1 z p A + tt z * ∑ q ∈ range 10, (Gd p q * -g2 p q A + ∑ r ∈ range 10, L2 z p q r A + L3 z p q A))
  refine .sum fun p hp=>.add (.add ?_ ?_) (.mul (by unfold tt; split_ifs <;> norm_num) (.sum fun q hq=>?_))
  --> p : ℕ;  hp : p < 10  ⊢ m.LB u (hd p * ‖(m.a p) u‖ ^ 2) fun A => hd p * -↑(bt A p)
  · rw [LB,m.nsplit (inv0.s hp),mul_sum,←sum_add_distrib]
    --> ⊢ 0 ≤ ∑ x ∈ range 1024, (hd p * ‖(m.v (fl x p)) ((m.a p) u)‖ ^ 2 + hd p * -↑(bt x p) * ‖(m.v x) u‖ ^ 2)
    refine sum_nonneg fun A a=>?_
    --> A : ℕ;  a : A ∈ range 1024
    --> ⊢ 0 ≤ hd p * ‖(m.v (fl A p)) ((m.a p) u)‖ ^ 2 + hd p * -↑(bt A p) * ‖(m.v A) u‖ ^ 2
    rw [m.av hp (mem_range.1 a),m.na hp]; /-> ⊢ 0 ≤ hd p * (↑(bt A p) * ‖(m.v A) u‖ ^ 2) + hd p * -↑(bt A p) * ‖(m.v A) u‖ ^ 2 -/ linarith
  --> p : ℕ;  hp : p < 10  ⊢ m.LB u (∑ j ∈ range 320, …) (L1 z p)
  · have := fam hw hu (inv0.s hp) (c1 z p) (fun A=>bt A p) (m.a p u) (by simp) fun A a=>by rw [m.av hp a,m.na1 hp]
    --> this : m.LB u (∑ j ∈ range 320, ∑ A ∈ range 1024, c1 z p A j * ⟪(m.v (fl A p)) ((m.a j) u),(m.v (fl A p)) ((m.a p) u)⟫) fun A => (∑ j ∈ range 10, have i := fun A => |c1 z p A j| * ↑(bt (fl (fl A p) j) j) * ↑(bt A p); sch z A (fl (fl A p) j) (i A) (i (fl (fl A p) j))) + have o := fun A => √(∑ j ∈ range 310, c1 z p A (10 + j) ^ 2) * √↑(ko (fl A p)) * ↑(bt A p); sch z A (fl A p) (o A) (o (fl A p))
    refine (congrArg (m.LB u · _) (sum_congr rfl fun j _=>?_)).mp this
    --> j : ℕ;  x✝ : j ∈ range 320
    --> ⊢ ∑ A ∈ range 1024, c1 z p A j * ⟪(m.v (fl A p)) ((m.a j) u),(m.v (fl A p)) ((m.a p) u)⟫ = h1 p j * ⟪(m.a j) u,(m.a p) u⟫ + …
    have e : ∀q∈range 10,G1 p q j*m.Γ u p q j q=∑A∈range 1024,G1 p q j*(bt (fl A p) q*⟪m.v (fl A p) (m.a j u),m.v (fl A p) (m.a p u)⟫) := fun q hq=>by
      --> q : ℕ;  hq : q ∈ range 10
      --> ⊢ G1 p q j * m.Γ u p q j q = ∑ A ∈ range 1024, G1 p q j * (↑(bt (fl A p) q) * …)
      rw [mem_range] at hq
      --> hq : q < 10
      rw [Γ,←adj',m.split (inv0.s hp),mul_sum]
      --> ⊢ ∑ i ∈ range 1024, G1 p q j * ⟪(m.v (fl i p)) ((m.a j) u),(m.v (fl i p)) ((m.c q) ((m.a q) ((m.a p) u)))⟫ = …
      refine sum_congr rfl fun A _=>congrArg _ ?_
      --> A : ℕ;  x✝ : A ∈ range 1024
      --> ⊢ ⟪(m.v (fl A p)) ((m.a j) u),(m.v (fl A p)) ((m.c q) ((m.a q) ((m.a p) u)))⟫ = ↑(bt (fl A p) q) * …
      rw [←real_inner_smul_right,←m.nP hq le_rfl]
      --> ⊢ … = ⟪(m.v (fl A p)) ((m.a j) u),(m.n q) ((m.P (fl A p) 10) ((m.a p) u))⟫
      exact congrArg _ (m.eP (p:=q) (by omega) le_rfl 1 _ _).symm
    rw [sum_congr rfl e,sum_comm,m.split (inv0.s hp) (m.a j u)]
    --> ⊢ … = h1 p j * ∑ A ∈ range 1024, ⟪(m.v (fl A p)) ((m.a j) u),(m.v (fl A p)) ((m.a p) u)⟫ + tt z * ∑ y ∈ range 1024, ∑ x ∈ range 10, G1 p x j * (↑(bt (fl y p) x) * ⟪(m.v (fl y p)) ((m.a j) u),(m.v (fl y p)) ((m.a p) u)⟫)
    simp only [c1,add_mul,sum_add_distrib,mul_sum,sum_mul,mul_assoc]
  --> p : ℕ;  hp : p < 10;  q : ℕ;  hq : q < 10  ⊢ m.LB u … fun A => … + L3 z p q A
  have I := (inv0.s hp).s hq
  --> I : Inv' fun A => fl (fl A p) q
  have N (A) (a:A<1024) : ‖m.v (fl (fl A p) q) (m.a q (m.a p u))‖=g2 p q A*‖m.v A u‖ := by
    rw [m.av hq (fl1 p hp A a).1,m.na1 hq,m.av hp a,m.na1 hp,g2,mul_assoc]
  refine .add (.add ?_ (.sum fun r hr=>?_)) ?_
  --> ⊢ m.LB u (Gd p q * m.Γ u p q p q) fun A => Gd p q * -g2 p q A
  · rw [LB,Γ,real_inner_self_eq_norm_sq,m.nsplit I,mul_sum,←sum_add_distrib]
    --> ⊢ 0 ≤ ∑ x ∈ range 1024, (Gd p q * ‖(m.v (fl (fl x p) q)) ((m.a q) ((m.a p) u))‖ ^ 2 + Gd p q * -g2 p q x * ‖(m.v x) u‖ ^ 2)
    refine sum_nonneg fun A a=>?_
    --> A : ℕ;  a : A ∈ range 1024
    --> ⊢ 0 ≤ Gd p q * ‖(m.v (fl (fl A p) q)) ((m.a q) ((m.a p) u))‖ ^ 2 + Gd p q * -g2 p q A * ‖(m.v A) u‖ ^ 2
    rw [N A (mem_range.1 a),g2]
    --> ⊢ 0 ≤ Gd p q * (↑(bt (fl A p) q) * ↑(bt A p) * ‖(m.v A) u‖) ^ 2 + Gd p q * -(↑(bt (fl A p) q) * ↑(bt A p)) * ‖(m.v A) u‖ ^ 2
    rcases bt01 A p with h|h <;> rcases bt01 (fl A p) q with g|g <;> simp [h,g]
  --> r : ℕ;  hr : r < 10  ⊢ m.LB u (∑ j ∈ range 320, G2 p q r j * m.Γ u p q j r) (L2 z p q r)
  · have := fam hw hu (I.s hr) (fun _=>G2 p q r) (g3 p q r) (m.c r (m.a q (m.a p u)))
      (fun A=>by rcases bt01 (f2 p q A) r with h|h <;> simp [g3,h,g2]; positivity) fun A a=>by rw [m.nc hr (I.lt A a),N A a,g3,f2,mul_assoc]
    refine (congrArg (m.LB u · _) (sum_congr rfl fun j _=>?_)).mp this
    --> j : ℕ;  x✝ : j ∈ range 320
    --> ⊢ ∑ A ∈ range 1024, G2 p q r j * ⟪(m.v (fl (fl (fl A p) q) r)) ((m.a j) u),(m.v (fl (fl (fl A p) q) r)) ((m.c r) ((m.a q) ((m.a p) u)))⟫ = G2 p q r j * m.Γ u p q j r
    rw [←mul_sum,←m.split (I.s hr),adj',Γ]
  --> ⊢ m.LB u (∑ a ∈ range 310, ∑ b ∈ range 310, G3 p q a b * m.Γ u p q (10 + a) (10 + b)) (L3 z p q)
  · rw [←sum_product',sum_congr rfl fun x _=>by rw [Γ,m.split I,mul_sum],sum_comm]
    --> ⊢ m.LB u (∑ y ∈ range 1024, ∑ x ∈ range 310 ×ˢ range 310, G3 p q x.1 x.2 * ⟪(m.v (fl (fl y p) q)) ((m.a (10 + x.2)) ((m.a (10 + x.1)) u)),(m.v (fl (fl y p) q)) ((m.a q) ((m.a p) u))⟫) (L3 z p q)
    refine schur hw I (o3 p q) _ (fun A=>by unfold o3 n3 g2; positivity) fun A a=>?_
    --> A : ℕ;  a : A < 1024
    --> ⊢ |∑ x ∈ range 310 ×ˢ range 310, G3 p q x.1 x.2 * ⟪(m.v (fl (fl A p) q)) …,(m.v (fl (fl A p) q)) ((m.a q) ((m.a p) u))⟫| ≤ o3 p q A * (‖(m.v (fl (fl A p) q)) u‖ * ‖(m.v A) u‖)
    have := m.out6 hu (fl (fl A p) q)
    --> this : ∑ p_1 ∈ range 310, ∑ q_1 ∈ range 310, ‖(m.v (fl (fl A p) q)) ((m.a (10 + q_1)) ((m.a (10 + p_1)) u))‖ ^ 2 ≤ ↑(ko (fl (fl A p) q) - 1) * ↑(ko (fl (fl A p) q)) * ‖(m.v (fl (fl A p) q)) u‖ ^ 2
    rw [←sum_product'] at this
    --> this : ∑ x ∈ range 310 ×ˢ range 310, ‖(m.v (fl (fl A p) q)) ((m.a (10 + x.2)) ((m.a (10 + x.1)) u))‖ ^ 2 ≤ …
    refine (cs _ _ _ _ (norm_nonneg _) this).trans_eq ?_
    --> ⊢ √(∑ i ∈ range 310 ×ˢ range 310, G3 p q i.1 i.2 ^ 2) * (√(↑(ko (fl (fl A p) q) - 1) * ↑(ko (fl (fl A p) q))) * ‖(m.v (fl (fl A p) q)) u‖) * ‖…‖ = …
    rw [N A a,sum_product]; simp only [o3,n3,f2]; /-> ⊢ √(∑ x ∈ range 310, ∑ x_1 ∈ range 310, G3 p q x x_1 ^ 2) * … * (g2 p q A * ‖(m.v A) u‖) = √(∑ x ∈ range 310, ∑ x_1 ∈ range 310, G3 p q x x_1 ^ 2) * √(↑(ko (fl (fl A p) q) - 1) * ↑(ko (fl (fl A p) q))) * g2 p q A * … -/ ring
end CAR
end
end

-- Module NC
def NC.Facts : Prop :=
  (Numerics.psd (25 : ℕ) fun «p» «q» : ℕ => ((Numerics.«RH» («p» / (5 : ℕ)) («p» % (5 : ℕ)) («q» / (5 : ℕ)) («q» % (5 : ℕ))) - (Numerics.«RF» «p» «q»))) ∧
  (Numerics.psd (320 : ℕ) fun «a» «b» : ℕ => (Numerics.«hp» «a» «b»)) ∧
  (∀ «p» : ℕ, «p» < (10 : ℕ) → (∀ «q» : ℕ, «q» < (10 : ℕ) → (∀ «a» : ℕ, «a» < (320 : ℕ) → (∀ «b» : ℕ, «b» < (320 : ℕ) → (((Numerics.«GD» «p» «q» «a» «b») + (Numerics.«GD» «q» «p» «b» «a»)) = ((Numerics.«GD» «q» «p» «a» «b») + (Numerics.«GD» «p» «q» «b» «a»))))))) ∧
  (∀ «z» : ℕ, «z» < (7 : ℕ) → (∀ «A» : ℕ, «A» < (1024 : ℕ) → ((0 : ℝ) < (Numerics.«wt» «z» «A»)))) ∧
  ((0 : ℝ) ≤ (Numerics.«ka»)) ∧
  True
section

end

-- Module Lo
section
noncomputable section
open QM Numerics Finset
set_option maxHeartbeats 1000000
open QM.Fock
local notation "⟪" x "," y "⟫" => inner ℝ x y
abbrev Wf := Config 7→ℝ
def qN (u:Wf) := ∫x,u x^2
def qT (u:Wf) := ∑i,(∫x,gradSqOf i u x)/2
def qW (u:Wf) := ∑i,∫x,1/‖x i‖*u x^2
def qV (u:Wf) := ∑i,∑j∈Iio i,∫x,1/‖x i-x j‖*u x^2
lemma sm (n k) (f:ℕ→ℝ) : ∑p∈range (n*k),f p=∑a∈range n,∑s∈range k,f (a*k+s) := by
  induction n with
  | zero=>simp
  | succ n h=>rw [Nat.succ_mul,sum_range_add,h,sum_range_succ]
lemma s2 (n) (f:ℕ→ℝ) : ∑p∈range (n*2),f p=∑a∈range n,f (a*2)+∑a∈range n,f (a*2+1) := by
  rw [sm]; /-> ⊢ ∑ a ∈ range n, ∑ s ∈ range 2, f (a * 2 + s) = ∑ a ∈ range n, f (a * 2) + ∑ a ∈ range n, f (a * 2 + 1) -/ simp [sum_range_succ,sum_add_distrib]
lemma dv2 (a:ℕ) : a*2/2=a ∧ (a*2+1)/2=a ∧ a*2%2=0 ∧ (a*2+1)%2=1 := by omega
lemma spn (n) {s} (h:s<2) (f:ℕ→ℕ→ℝ) : ∑a∈range (n*2),dl s (a%2)*f (a%2) (a/2)=∑a∈range n,f s a := by
  rw [s2]; simp only [dv2]; /-> ⊢ ∑ x ∈ range n, dl s 0 * f 0 x + ∑ x ∈ range n, dl s 1 * f 1 x = ∑ a ∈ range n, f s a -/ interval_cases s <;> simp [dl]
lemma s25 (f:ℕ→ℕ→ℝ) : ∑p∈range 25,f (p/5) (p%5)=∑a∈range 5,∑b∈range 5,f a b := by
  rw [sm 5 5]; /-> ⊢ ∑ a ∈ range 5, ∑ s ∈ range 5, f ((a * 5 + s) / 5) ((a * 5 + s) % 5) = ∑ a ∈ range 5, ∑ b ∈ range 5, f a b -/ exact sc fun _ _=>sc fun _ _=>by congr 1 <;> omega
lemma anti (n) (D G:ℕ→ℕ→ℕ→ℕ→ℝ) (k) (h:∀p<n,∀q<n,∀a<k,∀b<k,D p q a b+D q p b a=D q p a b+D p q b a) (g:∀p q a b,G q p a b= -G p q a b) (l:∀p q a b,G p q b a= -G p q a b) : ∑p∈range n,∑q∈range n,∑a∈range k,∑b∈range k,D p q a b*G p q a b=0 := by
  have Z (n) (f:ℕ→ℕ→ℝ) (h:∀p<n,∀q<n,f p q+f q p=0) : ∑p∈range n,∑q∈range n,f p q=0 := by
    have := sc fun p a=>sc (h p a)
    --> this : ∑ i ∈ range n, ∑ i_1 ∈ range n, (f i i_1 + f i_1 i) = ∑ i ∈ range n, ∑ i ∈ range n, 0
    simp only [sum_add_distrib,sum_const_zero] at this
    --> this : ∑ x ∈ range n, ∑ x_1 ∈ range n, f x x_1 + ∑ x ∈ range n, ∑ x_1 ∈ range n, f x_1 x = 0
    linarith [sum_comm (s:=range n) (t:=range n) (f:=f)]
  refine Z _ _ fun p hp q hq=>?_
  --> p : ℕ;  hp : p < n;  q : ℕ;  hq : q < n
  --> ⊢ ∑ a ∈ range k, ∑ b ∈ range k, D p q a b * G p q a b + ∑ a ∈ range k, ∑ b ∈ range k, D q p a b * G q p a b = 0
  simp only [←sum_add_distrib]; refine Z _ _ fun a ha b hb=>?_
  --> a : ℕ;  ha : a < k;  b : ℕ;  hb : b < k
  --> ⊢ D p q a b * G p q a b + D q p a b * G q p a b + (D p q b a * G p q b a + D q p b a * G q p b a) = 0
  rw [g p q,g p q,l p q a b]; /-> ⊢ D p q a b * G p q a b + D q p a b * -G p q a b + (D p q b a * -G p q a b + D q p b a * - -G p q a b) = 0 -/ linear_combination G p q a b*h p hp q hq a ha b hb
def gs (p q a b:ℕ) := FF p q a b-if a<5 then if b<5 then RH p q a b/2 else 0 else 0
variable (F:NB.Facts)
include F
lemma phr (p) : Rapid (ph p) := (pht F p).rapid
lemma oo {p q} (hp:p<320) (hq:q<320) : (if p%2=q%2 then ∫x,ph (p/2) x*ph (q/2) x else 0)=dl p q := by
  rw [(orb F).overlap _ (by omega) _ (by omega),dl]; /-> ⊢ (if p % 2 = q % 2 then if p / 2 = q / 2 then 1 else 0 else 0) = if p = q then 1 else 0 -/ split_ifs <;> first | omega | simp
open FockSpace in
def car : CAR where
  a p := destroy (p%2) (ph (p/2))
  c p := create (p%2) (ph (p/2))
  T s := number s fun _=>1
  adj _ _ _ := inner_create ..
  aa _ _ _ := destroy_destroy ..
  cc _ _ _ := create_create ..
  ac p hp q hq u := by rw [destroy_create _ _ _ (phr F _) (phr F _),oo F hp hq]
  ta s p u := by rw [number_destroy _ _ _ (phr F _) measurable_const fun _=>le_refl |(1:ℝ)|,dl]; /-> ⊢ ((destroy (p % 2) (ph (p / 2))) ((number s fun x => 1) u) - if p % 2 = s then (destroy (p % 2) fun y => 1 * ph (p / 2) y) u else 0) = (destroy (p % 2) (ph (p / 2))) ((number s fun x => 1) u) - (if p % 2 = s then 1 else 0) • (destroy (p % 2) (ph (p / 2))) u -/ split <;> simp
  tc s p u := by rw [number_create _ _ _ (phr F _) measurable_const fun _=>le_refl |(1:ℝ)|,dl]; /-> ⊢ ((create (p % 2) (ph (p / 2))) ((number s fun x => 1) u) + if p % 2 = s then (create (p % 2) fun y => 1 * ph (p / 2) y) u else 0) = (create (p % 2) (ph (p / 2))) ((number s fun x => 1) u) + (if p % 2 = s then 1 else 0) • (create (p % 2) (ph (p / 2))) u -/ split <;> simp
  le s u := by
    --> ⊢ ∑ p ∈ range 320 with p % 2 = s, ‖(destroy (p % 2) (ph (p / 2))) u‖ ^ 2 ≤ ⟪u,(number s fun x => 1) u⟫
    have B := (Bounded.const (X:=Space) 1).onSpin s
    --> B : Bounded (onSpin s fun x => 1)
    have T (p:ℕ) := tame_orbital ⟨p%2,0⟩ (phr F (p/2))
    --> T : ∀ (p : ℕ), Tame (tag { spin := p % 2, copy := 0 } (ph (p / 2)))
    refine le_of_eq_of_le (sum_congr rfl fun p _=>(real_inner_self_eq_norm_sq _).symm) (sum_remove_le u (fun p _=>T p) B fun w hw=>?_)
    --> w : Label × Space → ℝ;  hw : Tame w
    --> ⊢ ∑ i ∈ range 320 with i % 2 = s, (∫ (y : Label × Space), tag { spin := i % 2, copy := 0 } (ph (i / 2)) y * w y) ^ 2 ≤ ∫ (y : Label × Space), onSpin s (fun x => 1) y * w y * w y
    refine le_of_eq_of_le (sum_congr rfl fun p hp=>?_) ((bessel _ (fun p _=>(T p).memLp) (fun p hp q hq=>?_) (B.mul_tame hw).memLp).trans_eq ?_)
    --> p : ℕ;  hp : p ∈ {p ∈ range 320 | p % 2 = s}
    --> ⊢ (∫ (y : Label × Space), tag { spin := p % 2, copy := 0 } (ph (p / 2)) y * w y) ^ 2 = (∫ (x : Label × Space), tag { spin := p % 2, copy := 0 } (ph (p / 2)) x * (onSpin s (fun x => 1) x * w x)) ^ 2
    · congr 2; ext z
      --> z : Label × Space
      --> ⊢ tag { spin := p % 2, copy := 0 } (ph (p / 2)) z * w z = tag { spin := p % 2, copy := 0 } (ph (p / 2)) z * (onSpin s (fun x => 1) z * w z)
      by_cases h:z.1=⟨s,0⟩ <;> simp [tag,onSpin,(mem_filter.1 hp).2,h]
    --> p : ℕ;  hp : p ∈ {p ∈ range 320 | p % 2 = s};  q : ℕ;  hq : q ∈ {p ∈ range 320 | p % 2 = s}
    --> ⊢ ∫ (x : Label × Space), tag { spin := p % 2, copy := 0 } (ph (p / 2)) x * tag { spin := q % 2, copy := 0 } (ph (q / 2)) x = if p = q then 1 else 0
    · simp only [mem_filter,mem_range] at hp hq
      --> hp : p < 320 ∧ p % 2 = s;  hq : q < 320 ∧ q % 2 = s
      rw [integral_tag (volume_label _)]
      --> ⊢ ∫ (y : Space), ph (p / 2) y * tag { spin := q % 2, copy := 0 } (ph (q / 2)) ({ spin := p % 2, copy := 0 }, y) = if p = q then 1 else 0
      simpa [tag,hp.2,hq.2,dl] using oo F hp.1 hq.1
    --> ⊢ ∫ (x : Label × Space), (onSpin s (fun x => 1) x * w x) ^ 2 = …
    · simp +contextual [onSpin,sq]
variable {u:Wf} (hu:Test u) (hP:Pauli 5 u)
include hu
lemma Tem (s) : (car F).T s (embed 5 u)=(spinCount 7 5 s:ℝ)•embed 5 u := by
  simp [car,number_embed s hu.rapid measurable_const fun _=>le_refl |(1:ℝ)|,card_spin (show 5≤7 by omega),embed_smul hu.rapid]
lemma has7 : (car F).Has (embed 5 u) 7 := by
  rw [CAR.Has,Tem F hu,Tem F hu,←add_smul]; /-> ⊢ (↑(spinCount 7 5 0) + ↑(spinCount 7 5 1)) • embed 5 u = 7 • embed 5 u -/ norm_num [spinCount]
include hP
lemma lo1 : 7*(e0-1)*qN u+∑a∈range 320,∑b∈range 320,dl (a%2) (b%2)*hm (a/2) (b/2)*⟪(car F).a a (embed 5 u),(car F).a b (embed 5 u)⟫≤qT u-46*qW u := by
  have H (s) := lift_spin (up:=5) (t:=range 160) (M:=fun a b=> -hm a b) (e:=e0-1) s (by omega) hu wv0 (fun a _=>phr F a) fun v hv=>by
    --> s : ℕ;  v : Space → ℝ;  hv : Test v
    --> ⊢ (e0 - 1) * ∫ (y : Space), v y ^ 2 ≤ form₁ (fun x => -46 / ‖x‖) v v + ∑ a ∈ range 160, ∑ b ∈ range 160, -hm a b * ((∫ (y : Space), ph a y * v y) * ∫ (y : Space), ph b y * v y)
    have := one F hv.trial
    --> this : ((e0 - 1) * ∫ (x : Space), v x ^ 2) + ∑ i ∈ range 160, ∑ j ∈ range 160, hm i j * (co v i * co v j) ≤ form₁ (fun x => -46 / ‖x‖) v v
    simp only [neg_mul,sum_neg_distrib,co] at this ⊢; /-> this : ((e0 - 1) * ∫ (x : Space), v x ^ 2) + ∑ i ∈ range 160, ∑ j ∈ range 160, hm i j * ((∫ (x : Space), ph i x * v x) * ∫ (x : Space), ph j x * v x) ≤ form₁ (fun x => -46 / ‖x‖) v v  ⊢ (e0 - 1) * ∫ (y : Space), v y ^ 2 ≤ form₁ (fun x => -46 / ‖x‖) v v + -∑ x ∈ range 160, ∑ x_1 ∈ range 160, hm x x_1 * ((∫ (y : Space), ph x y * v y) * ∫ (y : Space), ph x_1 y * v y) -/ linarith
  --> H : ∀ (s : ℕ), (↑(spinCount 7 5 s) * (e0 - 1) * ∫ (x : Config 7), u x ^ 2) - ∑ a ∈ range 160, ∑ b ∈ range 160, -hm a b * spinRdm₁ 5 u s (ph a) (ph b) ≤ ∑ i with spin 5 i = s, ((∫ (x : Config 7), gradSqOf i u x) / 2 + ∫ (x : Config 7), -46 / ‖x i‖ * u x ^ 2)
  have H := add_spins (H 0) (H 1)
  --> H : (↑(spinCount 7 5 0) * (e0 - 1) * ∫ (x : Config 7), u x ^ 2) - ∑ a ∈ range 160, ∑ b ∈ range 160, -hm a b * spinRdm₁ 5 u 0 (ph a) (ph b) + ((↑(spinCount 7 5 1) * (e0 - 1) * ∫ (x : Config 7), u x ^ 2) - ∑ a ∈ range 160, ∑ b ∈ range 160, -hm a b * spinRdm₁ 5 u 1 (ph a) (ph b)) ≤ ∑ i, …
  have e (r y:ℝ) : -46/r*y= -46*(1/r*y) := by ring
  simp only [e,integral_const_mul,sum_add_distrib,←mul_sum] at H
  --> H : … ≤ ∑ x, (∫ (x_1 : Config 7), gradSqOf x u x_1) / 2 + -46 * ∑ i, ∫ (a : Config 7), 1 / ‖a i‖ * u a ^ 2
  simp only [car,mul_assoc]
  --> ⊢ 7 * ((e0 - 1) * qN u) + ∑ x ∈ range 320, ∑ b ∈ range 320, dl (x % 2) (b % 2) * (hm (x / 2) (b / 2) * ⟪(destroy (x % 2) (ph (x / 2))) (embed 5 u),(destroy (b % 2) (ph (b / 2))) (embed 5 u)⟫) ≤ qT u - 46 * qW u
  rw [sc fun a _=>spn 160 (Nat.mod_lt a two_pos) fun s b=>hm (a/2) b*⟪destroy (a%2) (ph (a/2)) (embed 5 u),destroy s (ph b) (embed 5 u)⟫,s2 160]
  --> ⊢ 7 * ((e0 - 1) * qN u) + (∑ a ∈ range 160, ∑ a_1 ∈ range 160, hm (a * 2 / 2) a_1 * ⟪(destroy (a * 2 % 2) (ph (a * 2 / 2))) (embed 5 u),(destroy (a * 2 % 2) (ph a_1)) (embed 5 u)⟫ + ∑ a ∈ range 160, ∑ a_1 ∈ range 160, hm ((a * 2 + 1) / 2) a_1 * ⟪(destroy ((a * 2 + 1) % 2) (ph ((a * 2 + 1) / 2))) (embed 5 u),(destroy ((a * 2 + 1) % 2) (ph a_1)) (embed 5 u)⟫) ≤ qT u - 46 * qW u
  simp only [dv2,inner_destroy₁ _ hP hu.rapid (phr F _) (phr F _),qN,qT,qW]
  --> ⊢ 7 * ((e0 - 1) * ∫ (x : Config 7), u x ^ 2) + (∑ x ∈ range 160, ∑ x_1 ∈ range 160, hm x x_1 * spinRdm₁ 5 u 0 (ph x) (ph x_1) + ∑ x ∈ range 160, ∑ x_1 ∈ range 160, hm x x_1 * spinRdm₁ 5 u 1 (ph x) (ph x_1)) ≤ ∑ i, (∫ (x : Config 7), gradSqOf i u x) / 2 - 46 * ∑ i, ∫ (x : Config 7), 1 / ‖x i‖ * u x ^ 2
  norm_num [spinCount] at H ⊢; /-> H : (5 * (e0 - 1) * ∫ (x : Config 7), u x ^ 2) + ∑ x ∈ range 160, ∑ x_1 ∈ range 160, hm x x_1 * spinRdm₁ 5 u 0 (ph x) (ph x_1) + ((2 * (e0 - 1) * ∫ (x : Config 7), u x ^ 2) + ∑ x ∈ range 160, ∑ x_1 ∈ range 160, hm x x_1 * spinRdm₁ 5 u 1 (ph x) (ph x_1)) + 46 * ∑ x, ∫ (a : Config 7), ‖a x‖⁻¹ * u a ^ 2 ≤ …  ⊢ … ≤ … - 46 * ∑ x, ∫ (x_1 : Config 7), ‖x_1 x‖⁻¹ * u x_1 ^ 2 -/ linarith
variable (G:NC.Facts)
include G
lemma lo2 : ∑p∈range 10,∑q∈range 10,∑a∈range 320,∑b∈range 320,GG p q a b*(car F).Γ (embed 5 u) p q a b≤qV u := by
  let L (f:ℕ→ℕ→ℕ→ℕ→ℝ) := ∑p∈range 5,∑q∈range 5,∑a∈range 160,∑b∈range 160,gs p q a b*f p q a b
  have LS {ι:Type} (s:Finset ι) (f:ι→ℕ→ℕ→ℕ→ℕ→ℝ) : ∑i∈s,L (f i)=L fun p q a b=>∑i∈s,f i p q a b := by
    simp only [L,mul_sum,sum_comm (s:=s)]
  let X (i j:Fin 7) := L fun p q a b=>rdm₂ u i j (pp a b) (pp p q)
  have H (i j) (h:i≠j) : 2*X i j≤∫x,1/‖x i-x j‖*u x^2 := by
    let S := Slice.several ![i,j] (Slice.injective_pair h)
    have A := (Slice.Lifts.sum (range 5) fun p _=>Slice.Lifts.sum (range 5) fun q _=>Slice.Lifts.sum (range 160) fun a _=>Slice.Lifts.sum (range 160) fun b _=>(S.lifts_overlaps hu.rapid (ppr F a b).weight (ppr F p q).weight).const_mul (gs p q a b)).const_mul 2
    --> A : S.Lifts u (fun u => 2 * ∑ a ∈ range 5, ∑ a_1 ∈ range 5, ∑ a_2 ∈ range 160, ∑ a_3 ∈ range 160, gs a a_1 a_2 a_3 * ((∫ (y : Config (Nat.succ 0).succ), pp a_2 a_3 y * u y) * ∫ (y : Config (Nat.succ 0).succ), pp a a_1 y * u y)) (2 * ∑ a ∈ range 5, ∑ a_1 ∈ range 5, ∑ a_2 ∈ range 160, ∑ a_3 ∈ range 160, gs a a_1 a_2 a_3 * S.rdm u (pp a_2 a_3) (pp a a_1))
    have := A.le (S.lifts_mean hu.rapid (v:=fun x=>1/‖x 0-x 1‖) (by fun_prop)) fun x=>by
      --> x : Config 7
      --> ⊢ 2 * ∑ a ∈ range 5, ∑ a_1 ∈ range 5, ∑ a_2 ∈ range 160, ∑ a_3 ∈ range 160, gs a a_1 a_2 a_3 * ((∫ (y : Config (Nat.succ 0).succ), pp a_2 a_3 y * (fun y => u (S.put x y)) y) * ∫ (y : Config (Nat.succ 0).succ), pp a a_1 y * (fun y => u (S.put x y)) y) ≤ ∫ (y : Config (Nat.succ 0).succ), 1 / ‖y 0 - y 1‖ * (fun y => u (S.put x y)) y ^ 2
      refine le_of_eq_of_le ?_ ((two F (S.test hu x).rapid).resolve_right (not_not.2 G.1))
      --> ⊢ … = ∑ p ∈ range 25, (2 * ∑ a ∈ range 160, ∑ b ∈ range 160, FF (p / 5) (p % 5) a b * ((∫ (x_1 : Config 2), pp a b x_1 * u (S.put x x_1)) * ∫ (x_1 : Config 2), pp (p / 5) (p % 5) x_1 * u (S.put x x_1)) - ∑ q ∈ range 25, RH (p / 5) (p % 5) (q / 5) (q % 5) * ((∫ (x_1 : Config 2), pp (q / 5) (q % 5) x_1 * u (S.put x x_1)) * ∫ (x_1 : Config 2), pp (p / 5) (p % 5) x_1 * u (S.put x x_1)))
      rw [←s25,mul_sum]; refine sc fun p _=>?_
      --> p : ℕ;  x✝ : p < 25
      --> ⊢ 2 * ∑ a ∈ range 160, ∑ a_1 ∈ range 160, gs (p / 5) (p % 5) a a_1 * ((∫ (y : Config (Nat.succ 0).succ), …) * ∫ (y : Config (Nat.succ 0).succ), pp (p / 5) (p % 5) y * (fun y => u (S.put x y)) y) = … - …
      simp only [gs,sub_mul,sum_sub_distrib,ite_mul,zero_mul,sum_ite_irrel,sum_const_zero,cut 160 5 (by omega),mul_sub]
      rw [sub_right_inj,←s25,mul_sum]; /-> ⊢ ∑ i ∈ range 25, 2 * (RH (p / 5) (p % 5) (i / 5) (i % 5) / 2 * ((∫ (y : Config (Nat.succ 0).succ), pp (i / 5) (i % 5) y * u (S.put x y)) * ∫ (y : Config (Nat.succ 0).succ), pp (p / 5) (p % 5) y * u (S.put x y))) = … -/ exact sc fun _ _=>by ring
    --> this : 2 * ∑ a ∈ range 5, ∑ a_1 ∈ range 5, ∑ a_2 ∈ range 160, ∑ a_3 ∈ range 160, gs a a_1 a_2 a_3 * S.rdm u (pp a_2 a_3) (pp a a_1) ≤ ∫ (x : Config 7), 1 / ‖S.get x 0 - S.get x 1‖ * u x ^ 2
    simp only [S,Slice.pair_rdm] at this; /-> this : 2 * ∑ x ∈ range 5, ∑ x_1 ∈ range 5, ∑ x_2 ∈ range 160, ∑ x_3 ∈ range 160, gs x x_1 x_2 x_3 * rdm₂ u i j (pp x_2 x_3) (pp x x_1) ≤ ∫ (x : Config 7), 1 / ‖(Slice.several ![i, j] ⋯).get x 0 - (Slice.several ![i, j] ⋯).get x 1‖ * u x ^ 2 -/ exact this
  have A : ∑i,∑j∈Iio i,(X i j+X j i)≤qV u := sum_le_sum fun i _=>sum_le_sum fun j h=>by
    --> i : Fin 7;  x✝ : i ∈ univ;  j : Fin 7;  h : j ∈ Iio i
    --> ⊢ X i j + X j i ≤ ∫ (x : Config 7), 1 / ‖x i - x j‖ * u x ^ 2
    have a:=H i j (mem_Iio.1 h).ne'; have b:=H j i (mem_Iio.1 h).ne
    --> a : 2 * X i j ≤ ∫ (x : Config 7), 1 / ‖x i - x j‖ * u x ^ 2
    --> b : 2 * X j i ≤ ∫ (x : Config 7), 1 / ‖x j - x i‖ * u x ^ 2
    have e (x:Config 7) := norm_sub_rev (x j) (x i)
    --> e : ∀ (x : Config 7), ‖x j - x i‖ = ‖x i - x j‖
    simp only [e] at b; /-> b : 2 * X j i ≤ ∫ (x : Config 7), 1 / ‖x i - x j‖ * u x ^ 2 -/ linarith
  rw [sum_pairs_by_spin 5] at A
  --> A : ∑ s ∈ range 2, ∑ t ∈ range 2, ∑ i with spin 5 i = s, ∑ j with spin 5 j = t ∧ j ≠ i, X i j ≤ qV u
  simp only [X,LS (ι:=Fin 7)] at A
  --> A : (∑ x ∈ range 2, ∑ x_1 ∈ range 2, L fun p q a b => ∑ i with spin 5 i = x, ∑ i_1 with spin 5 i_1 = x_1 ∧ i_1 ≠ i, rdm₂ u i i_1 (pp a b) (pp p q)) ≤ qV u
  have E (p q) : ∑a∈range 320,∑b∈range 320,GG p q a b*(car F).Γ (embed 5 u) p q a b=∑a∈range 160,∑b∈range 160,gs (p/2) (q/2) a b*⟪destroy (q%2) (ph b) (destroy (p%2) (ph a) (embed 5 u)),(car F).a q ((car F).a p (embed 5 u))⟫ := by
    have e (a b) : GG p q a b=dl (p%2) (a%2)*dl (q%2) (b%2)*gs (p/2) (q/2) (a/2) (b/2) := rfl
    have s : ∀f:ℕ→ℝ,∑a∈range 320,f a=_ := s2 160
    --> s : ∀ (f : ℕ → ℝ), ∑ a ∈ range 320, f a = ∑ a ∈ range 160, f (a * 2) + ∑ a ∈ range 160, f (a * 2 + 1)
    simp only [s,e,CAR.Γ,car,dv2]
    rcases Nat.mod_two_eq_zero_or_one p with h|h <;> rcases Nat.mod_two_eq_zero_or_one q with g|g <;> simp [h,g,dl]
  have s : ∀f:ℕ→ℝ,∑a∈range 10,f a=_ := s2 5
  --> s : ∀ (f : ℕ → ℝ), ∑ a ∈ range 10, f a = ∑ a ∈ range 5, f (a * 2) + ∑ a ∈ range 5, f (a * 2 + 1)
  have t (f:ℕ→ℝ) : ∑a∈range 2,f a=f 0+f 1 := by simp [sum_range_succ]
  simp only [E]
  --> ⊢ ∑ x ∈ range 10, ∑ x_1 ∈ range 10, ∑ a ∈ range 160, ∑ b ∈ range 160, gs (x / 2) (x_1 / 2) a b * ⟪(destroy (x_1 % 2) (ph b)) ((destroy (x % 2) (ph a)) (embed 5 u)),((car F).a x_1) (((car F).a x) (embed 5 u))⟫ ≤ qV u
  simp only [car,inner_destroy₂ _ _ hP hu.rapid (phr F _) (phr F _) (phr F _) (phr F _),s,dv2,sum_add_distrib]
  simp only [t] at A; exact A
lemma lo {z} (hz:z<7) : (car F).LB (embed 5 u) (qT u-46*qW u+tt z*qV u-7*(e0-1-ka)*qN u) (LL z) := by
  have A:=lo1 F hu hP; have B:=lo2 F hu hP G
  --> A : 7 * (e0 - 1) * qN u + ∑ a ∈ range 320, ∑ b ∈ range 320, dl (a % 2) (b % 2) * hm (a / 2) (b / 2) * ⟪((car F).a a) (embed 5 u),((car F).a b) (embed 5 u)⟫ ≤ qT u - 46 * qW u
  --> B : ∑ p ∈ range 10, ∑ q ∈ range 10, ∑ a ∈ range 320, ∑ b ∈ range 320, GG p q a b * (car F).Γ (embed 5 u) p q a b ≤ qV u
  have C:=CAR.big (z:=z) (fun A a=>G.2.2.2.1 z (by simpa) A (by simpa)) (has7 F hu)
  have D:=(car F).tot (has7 F hu)
  --> D : ∑ p ∈ range 320, ‖((car F).a p) (embed 5 u)‖ ^ 2 ≤ 7 * ‖embed 5 u‖ ^ 2
  rw [←real_inner_self_eq_norm_sq (embed 5 u),inner_embed hP hu.rapid hu.rapid] at D
  --> D : ∑ p ∈ range 320, ‖((car F).a p) (embed 5 u)‖ ^ 2 ≤ 7 * ∫ (x : Config 7), u x * u x
  simp only [←sq] at D
  --> D : ∑ p ∈ range 320, ‖((car F).a p) (embed 5 u)‖ ^ 2 ≤ 7 * ∫ (x : Config 7), u x ^ 2
  generalize car F=m at *; generalize embed 5 u=w at *
  --> m : CAR;  w : Fock
  --> A : 7 * (e0 - 1) * qN u + ∑ a ∈ range 320, ∑ b ∈ range 320, … * ⟪(m.a a) w,(m.a b) w⟫ ≤ qT u - 46 * qW u
  --> B : ∑ p ∈ range 10, ∑ q ∈ range 10, ∑ a ∈ range 320, ∑ b ∈ range 320, GG p q a b * m.Γ w p q a b ≤ qV u
  --> C : m.LB w (∑ p ∈ range 10, (hd p * ‖(m.a p) w‖ ^ 2 + ∑ j ∈ range 320, (h1 p j * ⟪(m.a j) w,(m.a p) w⟫ + tt z * ∑ q ∈ range 10, G1 p q j * m.Γ w p q j q) + tt z * ∑ q ∈ range 10, (Gd p q * m.Γ w p q p q + ∑ r ∈ range 10, ∑ j ∈ range 320, G2 p q r j * m.Γ w p q j r + ∑ a ∈ range 310, ∑ b ∈ range 310, G3 p q a b * m.Γ w p q (10 + a) (10 + b)))) (LL z)
  --> D : ∑ p ∈ range 320, ‖(m.a p) w‖ ^ 2 ≤ 7 * ∫ (x : Config 7), u x ^ 2
  --> ⊢ m.LB w (qT u - 46 * qW u + tt z * qV u - 7 * (e0 - 1 - ka) * qN u) (LL z)
  have E:=Fock.sum_inner_nonneg G.2.1 fun p=>m.a p w
  --> E : 0 ≤ ∑ i ∈ range 320, ∑ j ∈ range 320, hp i j * ⟪(m.a i) w,(m.a j) w⟫
  have Z:=anti 10 GD (m.Γ w) 320 (fun p _ q _ a _ b _=>G.2.2.1 p (by simpa) q (by simpa) a (by simpa) b (by simpa))
    (fun p q a b=>by simp [CAR.Γ,m.aa p q]) (fun p q a b=>by simp [CAR.Γ,m.aa a b])
  --> Z : ∑ p ∈ range 10, ∑ q ∈ range 10, ∑ a ∈ range 320, ∑ b ∈ range 320, GD p q a b * m.Γ w p q a b = 0
  have e : ∀p<10,∀q<10,∑a∈range 320,∑b∈range 320,GD p q a b*m.Γ w p q a b=(∑a∈range 320,∑b∈range 320,GG p q a b*m.Γ w p q a b)-(Gd p q*m.Γ w p q p q+(∑j∈range 320,G1 p q j*m.Γ w p q j q)+(∑r∈range 10,∑j∈range 320,G2 p q r j*m.Γ w p q j r)+∑a∈range 310,∑b∈range 310,G3 p q a b*m.Γ w p q (10+a) (10+b)) := fun p hp q hq=>by
    --> p : ℕ;  hp : p < 10;  q : ℕ;  hq : q < 10
    --> ⊢ ∑ a ∈ range 320, ∑ b ∈ range 320, GD p q a b * m.Γ w p q a b = ∑ a ∈ range 320, ∑ b ∈ range 320, GG p q a b * m.Γ w p q a b - (Gd p q * m.Γ w p q p q + ∑ j ∈ range 320, G1 p q j * m.Γ w p q j q + ∑ r ∈ range 10, ∑ j ∈ range 320, G2 p q r j * m.Γ w p q j r + ∑ a ∈ range 310, ∑ b ∈ range 310, G3 p q a b * m.Γ w p q (10 + a) (10 + b))
    have o (f:ℕ→ℝ) : ∑a∈range 320,(if a<10 then 0 else f a)=∑a∈range 310,f (10+a) := by
      rw [sum_range_add _ 10 310,sum_eq_zero fun a h=>if_pos (mem_range.1 h)]; /-> ⊢ (0 + ∑ x ∈ range 310, if 10 + x < 10 then 0 else f (10 + x)) = ∑ a ∈ range 310, f (10 + a) -/ simp
    simp only [GD,if_pos hp,if_pos hq,sub_mul,add_mul,sum_sub_distrib,sum_add_distrib]
    simp [dl,show p<320 by omega,show q<320 by omega,cut 320 10,o,sum_comm (s:=range 320) (t:=range 10)]
  rw [sc fun p hp=>sc (e p hp)] at Z
  --> Z : ∑ i ∈ range 10, ∑ i_1 ∈ range 10, (∑ a ∈ range 320, ∑ b ∈ range 320, GG i i_1 a b * m.Γ w i i_1 a b - (Gd i i_1 * m.Γ w i i_1 i i_1 + ∑ j ∈ range 320, G1 i i_1 j * m.Γ w i i_1 j i_1 + ∑ r ∈ range 10, ∑ j ∈ range 320, G2 i i_1 r j * m.Γ w i i_1 j r + ∑ a ∈ range 310, ∑ b ∈ range 310, G3 i i_1 a b * m.Γ w i i_1 (10 + a) (10 + b))) = 0
  have r (a b) := real_inner_comm (m.a a w) (m.a b w)
  --> r : ∀ (a b : ℕ), ⟪(m.a b) w,(m.a a) w⟫ = ⟪(m.a a) w,(m.a b) w⟫
  have r : ∑p∈range 10,∑j∈range 320,h1 p j*⟪m.a j w,m.a p w⟫=∑p∈range 10,∑j∈range 320,h1 p j*⟪m.a p w,m.a j w⟫ := sc fun p _=>sc fun j _=>by rw [r]
  have d (c:ℝ) (a) : ∑b∈range 320,c*dl a b*⟪m.a a w,m.a b w⟫=if a<320 then c*‖m.a a w‖^2 else 0 := by simp [dl]
  simp only [hp,sub_mul,add_mul,ite_mul,zero_mul,sum_sub_distrib,sum_add_distrib,sum_ite_irrel,sum_const_zero,cut 320 10 (by omega),d,cut 320 320 le_rfl,←mul_sum] at E
  --> E : 0 ≤ ∑ x ∈ range 320, ∑ x_1 ∈ range 320, dl (x % 2) (x_1 % 2) * hm (x / 2) (x_1 / 2) * ⟪(m.a x) w,(m.a x_1) w⟫ + ka * ∑ i ∈ range 320, ‖(m.a i) w‖ ^ 2 - ((∑ x ∈ range 10, if x < 320 then hd x * ‖(m.a x) w‖ ^ 2 else 0) + ∑ x ∈ range 10, ∑ x_1 ∈ range 320, h1 x x_1 * ⟪(m.a x) w,(m.a x_1) w⟫)
  rw [sc (n:=10) (g:=fun a=>hd a*‖m.a a w‖^2) fun a h=>if_pos (show a<320 by omega)] at E
  --> E : 0 ≤ … - (∑ i ∈ range 10, hd i * ‖(m.a i) w‖ ^ 2 + …)
  unfold CAR.LB at C ⊢
  --> C : 0 ≤ ∑ p ∈ range 10, … + ∑ A ∈ range 1024, LL z A * ‖(m.v A) w‖ ^ 2
  --> ⊢ 0 ≤ qT u - 46 * qW u + tt z * qV u - 7 * (e0 - 1 - ka) * qN u + ∑ A ∈ range 1024, LL z A * ‖(m.v A) w‖ ^ 2
  simp only [sum_add_distrib,sum_sub_distrib,←mul_sum,sum_comm (s:=range 320) (t:=range 10)] at C Z
  rw [sub_eq_zero.1 Z] at B
  --> B : ∑ x ∈ range 10, ∑ x_1 ∈ range 10, Gd x x_1 * m.Γ w x x_1 x x_1 + ∑ x ∈ range 10, ∑ x_1 ∈ range 10, ∑ j ∈ range 320, G1 x x_1 j * m.Γ w x x_1 j x_1 + ∑ x ∈ range 10, ∑ x_1 ∈ range 10, ∑ r ∈ range 10, ∑ j ∈ range 320, G2 x x_1 r j * m.Γ w x x_1 j r + ∑ x ∈ range 10, ∑ x_1 ∈ range 10, ∑ a ∈ range 310, ∑ b ∈ range 310, G3 x x_1 a b * m.Γ w x x_1 (10 + a) (10 + b) ≤ qV u
  have B:=mul_le_mul_of_nonneg_left B (show 0≤tt z by unfold tt; /-> ⊢ 0 ≤ if z = 0 ∨ z = 2 then 1 else if z = 4 then 1.3 else if z = 5 then 0.4 else 46 / 47 -/ split_ifs <;> norm_num)
  --> B : tt z * (… + …) ≤ tt z * qV u
  have D:=mul_le_mul_of_nonneg_left D G.2.2.2.2.1
  --> D : ka * ∑ p ∈ range 320, ‖(m.a p) w‖ ^ 2 ≤ ka * (7 * ∫ (x : Config 7), u x ^ 2)
  unfold qN at *; /-> A : (7 * (e0 - 1) * ∫ (x : Config 7), u x ^ 2) + … ≤ qT u - 46 * qW u  ⊢ 0 ≤ (qT u - 46 * qW u + tt z * qV u - 7 * (e0 - 1 - ka) * ∫ (x : Config 7), u x ^ 2) + … -/ linarith only [A,B,C,D,E,r]
end
end

-- Module Sp
section
noncomputable section
open QM Numerics Finset
set_option maxHeartbeats 1000000
lemma cram (A:Matrix (Fin 5) (Fin 5) ℝ) (y:Fin 5→ℝ) (k) : ∑i,(A.updateRow i y).det*A i k=A.det*y k := by
  simpa [Matrix.mulVec,dotProduct,Matrix.cramer_transpose_apply,mul_comm] using congrFun (Matrix.mulVec_cramer A.transpose y) k
def m5 (f:ℕ→Orbital) (x:Config 7) : Matrix (Fin 5) (Fin 5) ℝ := .of fun i k=>f k (x (Fin.castAdd 2 i))
lemma occ (f x) : occupy 7 5 f f x=(m5 f x).det*(f 0 (x 5)*f 1 (x 6)-f 1 (x 5)*f 0 (x 6))/√(Slater.count 7 5) := by
  unfold occupy slater; refine congrArg (·/_) ?_
  --> ⊢ (Matrix.of fun i k => sameSpin 5 i k * (fun i => if ↑i < 5 then f ↑i else f (↑i - 5)) k (x i)).det = …
  rw [←Matrix.det_fin_two_of,←Matrix.det_fromBlocks_zero₂₁ _ 0,←Matrix.det_submatrix_equiv_self (finSumFinEquiv (m:=5) (n:=2))]
  --> ⊢ (….submatrix ⇑finSumFinEquiv ⇑finSumFinEquiv).det = (Matrix.fromBlocks (m5 f x) 0 0 !![f 0 (x 5), f 1 (x 5); f 0 (x 6), f 1 (x 6)]).det
  refine congrArg _ ?_
  --> ⊢ … ⇑finSumFinEquiv ⇑finSumFinEquiv = Matrix.fromBlocks (m5 f x) 0 0 …
  ext (i|i) (j|j) <;> fin_cases i <;> fin_cases j <;> simp [sameSpin,m5,finSumFinEquiv]
lemma pure7 (f) : PureSpin 5 (occupy 7 5 f f) := by
  intro j hj x
  --> j : Fin 7;  hj : 5 ≤ ↑j;  x : Fin 7 → Space
  --> ⊢ occupy 7 5 f f x = ∑ i with ↑i < 5, occupy 7 5 f f (x ∘ ⇑(Equiv.swap i j))
  have E (i:Fin 5) : m5 f (x∘Equiv.swap (Fin.castAdd 2 i) j)=(m5 f x).updateRow i fun k=>f k (x j) := by
    ext a b
    --> a b : Fin 5
    --> ⊢ m5 f (x ∘ ⇑(Equiv.swap (Fin.castAdd 2 i) j)) a b = (m5 f x).updateRow i (fun k => f (↑k) (x j)) a b
    have : Fin.castAdd 2 a≠j := by intro h; subst h; simp at hj; /-> hj : 5 ≤ ↑a  ⊢ False -/ omega
    by_cases h:a=i <;> simp [m5,Matrix.updateRow_apply,Equiv.swap_apply_def,h,this,(Fin.castAdd_injective 5 2).eq_iff]
  have S (g:Fin 7→ℝ) : ∑i:Fin 7 with i.val<5,g i=∑i:Fin 5,g (Fin.castAdd 2 i) := by
    simp [sum_filter,Fin.sum_univ_seven,Fin.sum_univ_five]
  have A:=cram (m5 f x) (fun k=>f k (x j)) 0
  --> A : ∑ i, ((m5 f x).updateRow i fun k => f (↑k) (x j)).det * m5 f x i 0 = (m5 f x).det * f (↑0) (x j)
  have B:=cram (m5 f x) (fun k=>f k (x j)) 1
  --> B : ∑ i, ((m5 f x).updateRow i fun k => f (↑k) (x j)).det * m5 f x i 1 = (m5 f x).det * f (↑1) (x j)
  have e (i k) : m5 f x i k=f k (x (Fin.castAdd 2 i)) := rfl
  rw [S]; simp only [occ,E,←sum_div]; refine congrArg (·/_) ?_
  --> ⊢ (m5 f x).det * (f 0 (x 5) * f 1 (x 6) - f 1 (x 5) * f 0 (x 6)) = ∑ i, ((m5 f x).updateRow i fun k => f (↑k) (x j)).det * (f 0 ((x ∘ ⇑(Equiv.swap (Fin.castAdd 2 i) j)) 5) * f 1 ((x ∘ ⇑(Equiv.swap (Fin.castAdd 2 i) j)) 6) - f 1 ((x ∘ ⇑(Equiv.swap (Fin.castAdd 2 i) j)) 5) * f 0 ((x ∘ ⇑(Equiv.swap (Fin.castAdd 2 i) j)) 6))
  obtain rfl|rfl : j=5∨j=6 := by omega
  --> ⊢ … = ∑ i, ((m5 f x).updateRow i fun k => f (↑k) (x 5)).det * (f 0 ((x ∘ ⇑(Equiv.swap (Fin.castAdd 2 i) 5)) 5) * f 1 ((x ∘ ⇑(Equiv.swap (Fin.castAdd 2 i) 5)) 6) - f 1 ((x ∘ ⇑(Equiv.swap (Fin.castAdd 2 i) 5)) 5) * f 0 ((x ∘ ⇑(Equiv.swap (Fin.castAdd 2 i) 5)) 6))
  all_goals simp [Fin.sum_univ_five,e,Equiv.swap_apply_def] at A B ⊢
  --> A : ((m5 f x).updateRow 0 fun k => f (↑k) (x 5)).det * f 0 (x 0) + ((m5 f x).updateRow 1 fun k => f (↑k) (x 5)).det * f 0 (x 1) + ((m5 f x).updateRow 2 fun k => f (↑k) (x 5)).det * f 0 (x 2) + ((m5 f x).updateRow 3 fun k => f (↑k) (x 5)).det * f 0 (x 3) + ((m5 f x).updateRow 4 fun k => f (↑k) (x 5)).det * f 0 (x 4) = (m5 f x).det * f 0 (x 5)
  --> B : ((m5 f x).updateRow 0 fun k => f (↑k) (x 5)).det * f 1 (x 0) + ((m5 f x).updateRow 1 fun k => f (↑k) (x 5)).det * f 1 (x 1) + ((m5 f x).updateRow 2 fun k => f (↑k) (x 5)).det * f 1 (x 2) + ((m5 f x).updateRow 3 fun k => f (↑k) (x 5)).det * f 1 (x 3) + ((m5 f x).updateRow 4 fun k => f (↑k) (x 5)).det * f 1 (x 4) = (m5 f x).det * f 1 (x 5)
  --> ⊢ (long)
  · linear_combination f 0 (x 6)*B-f 1 (x 6)*A
  --> hj : 5 ≤ ↑6
  --> E : ∀ (i : Fin 5), m5 f (x ∘ ⇑(Equiv.swap (Fin.castAdd 2 i) 6)) = (m5 f x).updateRow i fun k => f (↑k) (x 6)
  --> A : ((m5 f x).updateRow 0 fun k => f (↑k) (x 6)).det * f 0 (x 0) + ((m5 f x).updateRow 1 fun k => f (↑k) (x 6)).det * f 0 (x 1) + ((m5 f x).updateRow 2 fun k => f (↑k) (x 6)).det * f 0 (x 2) + ((m5 f x).updateRow 3 fun k => f (↑k) (x 6)).det * f 0 (x 3) + ((m5 f x).updateRow 4 fun k => f (↑k) (x 6)).det * f 0 (x 4) = (m5 f x).det * f 0 (x 6)
  --> B : ((m5 f x).updateRow 0 fun k => f (↑k) (x 6)).det * f 1 (x 0) + ((m5 f x).updateRow 1 fun k => f (↑k) (x 6)).det * f 1 (x 1) + ((m5 f x).updateRow 2 fun k => f (↑k) (x 6)).det * f 1 (x 2) + ((m5 f x).updateRow 3 fun k => f (↑k) (x 6)).det * f 1 (x 3) + ((m5 f x).updateRow 4 fun k => f (↑k) (x 6)).det * f 1 (x 4) = (m5 f x).det * f 1 (x 6)
  --> ⊢ (long)
  · linear_combination f 1 (x 5)*A-f 0 (x 5)*B
end
end

-- Module Pa
section
noncomputable section
open QM Numerics Finset
set_option maxHeartbeats 1000000
open QM.Fock
def lc (a b:ℝ) (u v:(Config 7→ℝ)) : (Config 7→ℝ) := fun x=>a*u x+b*v x
def Sg (s:ℝ) (u:(Config 7→ℝ)) := ∀x,u (-x)=s*u x
def chain : List ℕ→ℕ→Bool
  | [],_=>true
  | p::l,A=>decide (p<10 ∧ A<1024 ∧ bt A p=1) && chain l (fl A p)
def anl (m:CAR) : List ℕ→Module.End ℝ Fock
  | []=>1
  | p::l=>anl m l*m.a p
def Par (s:ℝ) (w:Fock) := ∀n z,w.part n (fun i=>((z i).1,-(z i).2))=s*w.part n z
def ps (p:ℕ) : ℝ := if p/2<2 then 1 else -1
section
open FockSpace
variable (F:NB.Facts)
def ell (l) (w:Fock) := (anl (car F) l w).part 0 ![]
lemma pa (p n) (w:Fock) : ((car F).a p w).part n=lower (tag ⟨p%2,0⟩ (ph (p/2))) (w.part (n+1)) := part_remove _ (tame_orbital _ (phr F _))
lemma kill (l A) (w:Fock) (h:chain l A) (d:∀n,n≠l.length→w.part n=0) (e:ell F l w=0) : ‖(car F).v A w‖=0 := by
  induction l generalizing A w with
  | nil=>
    --> h : chain [] A = true;  d : ∀ (n : ℕ), n ≠ [].length → Vec.part w n = 0;  e : ell F [] w = 0
    have : w=0 := by
      ext n z
      --> n : ℕ;  z : Fin n → Label × Space  ⊢ Vec.part w n z = Vec.part 0 n z
      rcases n with _|n
      --> z : Fin 0 → Label × Space  ⊢ Vec.part w 0 z = Vec.part 0 0 z
      · rw [Subsingleton.elim z ![]]; /-> ⊢ Vec.part w 0 ![] = Vec.part 0 0 ![] -/ exact e
      --> z : Fin (n + 1) → Label × Space  ⊢ Vec.part w (n + 1) z = Vec.part 0 (n + 1) z
      · simp [d (n+1) (by simp)]
    simp [this]
  | cons p l ih=>
    --> p : ℕ
    --> ih : ∀ (A : ℕ) (w : Fock), chain l A = true → (∀ (n : ℕ), n ≠ l.length → Vec.part w n = 0) → ell F l w = 0 → ‖((car F).v A) w‖ = 0
    --> h : chain (p :: l) A = true;  d : ∀ (n : ℕ), n ≠ (p :: l).length → Vec.part w n = 0
    --> e : ell F (p :: l) w = 0
    simp only [chain,Bool.and_eq_true,decide_eq_true_eq] at h
    --> h : (p < 10 ∧ A < 1024 ∧ bt A p = 1) ∧ chain l (fl A p) = true
    have := ih _ ((car F).a p w) h.2 (fun n hn=>by rw [pa,d _ (by simpa)]; ext; simp [lower]) e
    --> this : ‖((car F).v (fl A p)) (((car F).a p) w)‖ = 0
    rw [CAR.av _ h.1.1 h.1.2.1,CAR.na1 _ h.1.1,h.1.2.2] at this; /-> this : ↑1 * ‖((car F).v A) w‖ = 0 -/ simpa using this
lemma pz (l A s) (w:Fock) (h:chain l A) (d:Par s w) (e:s*(l.map ps).prod= -1) : ell F l w=0 := by
  induction l generalizing A w s with
  | nil=>
    --> h : chain [] A = true;  e : s * (List.map ps []).prod = -1  ⊢ ell F [] w = 0
    have := (congrArg (w.part 0) (Subsingleton.elim ![] _)).trans (d 0 ![])
    --> this : Vec.part w 0 ![] = s * Vec.part w 0 ![]
    simp at e; subst e; change w.part 0 ![]=0; /-> d : Par (-1) w;  this : Vec.part w 0 ![] = -1 * Vec.part w 0 ![] -/ linarith
  | cons p l ih=>
    --> p : ℕ
    --> ih : ∀ (A : ℕ) (s : ℝ) (w : Fock), chain l A = true → Par s w → s * (List.map ps l).prod = -1 → ell F l w = 0
    --> h : chain (p :: l) A = true;  e : s * (List.map ps (p :: l)).prod = -1  ⊢ ell F (p :: l) w = 0
    simp only [chain,Bool.and_eq_true,decide_eq_true_eq] at h
    --> h : (p < 10 ∧ A < 1024 ∧ bt A p = 1) ∧ chain l (fl A p) = true
    refine ih _ (s*ps p) ((car F).a p w) h.2 (fun n z=>?_) (by simpa [mul_assoc] using e)
    --> n : ℕ;  z : Fin n → Label × Space
    --> ⊢ (Vec.part (((car F).a p) w) n fun i => ((z i).1, -(z i).2)) = s * ps p * Vec.part (((car F).a p) w) n z
    have P (x) : ph (p/2) (-x)=ps p*ph (p/2) x := by
      simp only [ph,combine,mul_sum]; refine sc fun a ha=>?_
      --> a : ℕ;  ha : a < 190  ⊢ UU (p / 2) a * bb a (-x) = ps p * (UU (p / 2) a * bb a x)
      rcases F.2.2.2.1 (p/2) (by omega) a (by simpa) with g|g
      --> g : UU (p / 2) a = 0
      · simp [g]
      --> g : pr a 1 + pr a 2 + pr a 3 = if p / 2 < 2 then 0 else 1
      have : ps p=(-1)^(pr a 1+pr a 2+pr a 3) := by rw [g,ps]; /-> ⊢ (if p / 2 < 2 then 1 else -1) = (-1) ^ if p / 2 < 2 then 0 else 1 -/ split <;> simp
      simp only [bb,meq,this,norm_neg,PiLp.neg_apply]; /-> ⊢ UU (p / 2) a * ((-x.ofLp 0) ^ pr a 1 * (-x.ofLp 1) ^ pr a 2 * (-x.ofLp 2) ^ pr a 3 * Real.exp (-al a * ‖x‖ ^ 2)) = (-1) ^ (pr a 1 + pr a 2 + pr a 3) * (UU (p / 2) a * (x.ofLp 0 ^ pr a 1 * x.ofLp 1 ^ pr a 2 * x.ofLp 2 ^ pr a 3 * Real.exp (-al a * ‖x‖ ^ 2))) -/ ring
    simp only [pa,lower]; rw [integral_tag (volume_label _),integral_tag (volume_label _),←integral_neg_eq_self,←integral_const_mul]
    --> ⊢ ∫ (x : Space), ph (p / 2) (-x) * Vec.part w (n + 1) (Fin.cons ({ spin := p % 2, copy := 0 }, -x) fun i => ((z i).1, -(z i).2)) = ∫ (a : Space), s * ps p * (ph (p / 2) a * Vec.part w (n + 1) (Fin.cons ({ spin := p % 2, copy := 0 }, a) z))
    congr 1; ext y
    --> y : Space
    --> ⊢ ph (p / 2) (-y) * Vec.part w (n + 1) (Fin.cons ({ spin := p % 2, copy := 0 }, -y) fun i => ((z i).1, -(z i).2)) = s * ps p * (ph (p / 2) y * Vec.part w (n + 1) (Fin.cons ({ spin := p % 2, copy := 0 }, y) z))
    have : w.part (n+1) (Fin.cons (⟨p%2,0⟩,-y) fun i=>((z i).1,-(z i).2))=s*w.part (n+1) (Fin.cons (⟨p%2,0⟩,y) z) := by
      rw [←d]; congr 1; funext i; /-> i : Fin (n + 1)  ⊢ Fin.cons ({ spin := p % 2, copy := 0 }, -y) (fun i => ((z i).1, -(z i).2)) i = ((Fin.cons ({ spin := p % 2, copy := 0 }, y) z i).1, -(Fin.cons ({ spin := p % 2, copy := 0 }, y) z i).2) -/ cases i using Fin.cases <;> simp
    rw [P,this]; /-> ⊢ ps p * ph (p / 2) y * (s * …) = s * ps p * (ph (p / 2) y * Vec.part w (n + 1) (Fin.cons ({ spin := p % 2, copy := 0 }, y) z)) -/ ring
lemma kill7 {u:(Config 7→ℝ)} (hu:Test u) (l A) (h:chain l A ∧ l.length=7) (e:ell F l (embed 5 u)=0) : ‖(car F).v A (embed 5 u)‖=0 :=
  kill F l A _ h.1 (fun n hn=>by rw [h.2] at hn; ext; simp [embed,part_place (tame hu.rapid),hn]) e
lemma pare {s u} (hu:Test u) (h:Sg s u) : Par s (embed 5 u) := by
  intro n z
  --> n : ℕ;  z : Fin n → Label × Space
  --> ⊢ (Vec.part (embed 5 u) n fun i => ((z i).1, -(z i).2)) = s * Vec.part (embed 5 u) n z
  simp only [embed,part_smul,part_place (tame hu.rapid)]
  --> ⊢ ((√(symmetries 7 5))⁻¹ * Pi.single 7 (alt (withSpin 5 u)) n fun i => ((z i).1, -(z i).2)) = s * ((√(symmetries 7 5))⁻¹ * Pi.single 7 (alt (withSpin 5 u)) n z)
  by_cases g:n=7
  --> g : n = 7
  · subst g; simp only [Pi.single_eq_same,alt,mul_sum]; refine sum_congr rfl fun σ _=>?_
    --> z : Fin 7 → Label × Space;  σ : Equiv.Perm (Fin 7);  x✝ : σ ∈ univ
    --> ⊢ (√(symmetries 7 5))⁻¹ * (parity σ * withSpin 5 u ((fun i => ((z i).1, -(z i).2)) ∘ ⇑σ)) = s * ((√(symmetries 7 5))⁻¹ * (parity σ * withSpin 5 u (z ∘ ⇑σ)))
    have := h fun i=>(z (σ i)).2
    --> this : u (-fun i => (z (σ i)).2) = s * u fun i => (z (σ i)).2
    simp only [Pi.neg_def] at this
    --> this : (u fun i => -(z (σ i)).2) = s * u fun i => (z (σ i)).2
    simp only [withSpin,tag,Function.comp_def,this]; /-> ⊢ (√(symmetries 7 5))⁻¹ * (parity σ * ((if (fun x => (z (σ x)).1) = labels 5 then 1 else 0) * (s * u fun i => (z (σ i)).2))) = s * ((√(symmetries 7 5))⁻¹ * (parity σ * ((if (fun x => (z (σ x)).1) = labels 5 then 1 else 0) * u fun i => (z (σ i)).2))) -/ ring
  --> g : ¬n = 7
  · simp [g]
lemma eml {u v:(Config 7→ℝ)} (hu:Test u) (hv:Test v) (a b) : embed 5 (lc a b u v)=a•embed 5 u+b•embed 5 v := by
  have t : Rapid (lc a b u v) := by unfold lc; /-> ⊢ Rapid fun x => a * u x + b * v x -/ fun_prop
  ext n z
  --> n : ℕ;  z : Fin n → Label × Space
  --> ⊢ Vec.part (embed 5 (lc a b u v)) n z = Vec.part (a • embed 5 u + b • embed 5 v) n z
  simp only [embed,part_add,part_smul,part_place (tame hu.rapid),part_place (tame hv.rapid),part_place (tame t)]
  --> ⊢ (√(symmetries 7 5))⁻¹ * Pi.single 7 (alt (withSpin 5 (lc a b u v))) n z = a * ((√(symmetries 7 5))⁻¹ * Pi.single 7 (alt (withSpin 5 u)) n z) + b * ((√(symmetries 7 5))⁻¹ * Pi.single 7 (alt (withSpin 5 v)) n z)
  by_cases g:n=7
  --> g : n = 7
  · subst g; simp only [Pi.single_eq_same,alt,mul_sum,←sum_add_distrib]; refine sum_congr rfl fun σ _=>?_
    --> z : Fin 7 → Label × Space;  σ : Equiv.Perm (Fin 7);  x✝ : σ ∈ univ
    --> ⊢ (√(symmetries 7 5))⁻¹ * (parity σ * withSpin 5 (lc a b u v) (z ∘ ⇑σ)) = a * ((√(symmetries 7 5))⁻¹ * (parity σ * withSpin 5 u (z ∘ ⇑σ))) + b * ((√(symmetries 7 5))⁻¹ * (parity σ * withSpin 5 v (z ∘ ⇑σ)))
    simp only [withSpin,tag,lc]; /-> ⊢ (√(symmetries 7 5))⁻¹ * (parity σ * ((if Prod.fst ∘ z ∘ ⇑σ = labels 5 then 1 else 0) * (a * u (Prod.snd ∘ z ∘ ⇑σ) + b * v (Prod.snd ∘ z ∘ ⇑σ)))) = a * ((√(symmetries 7 5))⁻¹ * (parity σ * ((if Prod.fst ∘ z ∘ ⇑σ = labels 5 then 1 else 0) * u (Prod.snd ∘ z ∘ ⇑σ)))) + b * ((√(symmetries 7 5))⁻¹ * (parity σ * ((if Prod.fst ∘ z ∘ ⇑σ = labels 5 then 1 else 0) * v (Prod.snd ∘ z ∘ ⇑σ)))) -/ ring
  --> g : ¬n = 7
  · simp [g]
end
def Sy (Z:ℝ) : Particles 7 := (molecule 7 5 [(Z,!₂[0,0,0])]).restrict fun u=>PureSpin 5 u
def Ok (u:(Config 7→ℝ)) := Test u ∧ Pauli 5 u ∧ PureSpin 5 u
lemma z3 : (!₂[0,0,0]:Space)=0 := by ext i; fin_cases i <;> rfl
lemma wS (Z) : Weight (Sy Z).potential := (regular_molecule 7 5 _).weight
lemma enq (Z) {u} (h:Trial u) : (Sy Z).energy u=qT u-Z*qW u+qV u := by
  have e (x) : (Sy Z).potential x*u x^2=∑i,∑j∈Iio i,1/‖x i-x j‖*u x^2-Z*∑i,1/‖x i-0‖*u x^2 := by
    simp only [←sum_mul]
    --> ⊢ (Sy Z).potential x * u x ^ 2 = (∑ i, ∑ i_1 < i, 1 / ‖x i - x i_1‖) * u x ^ 2 - Z * ((∑ i, 1 / ‖x i - 0‖) * u x ^ 2)
    simp [Sy,Particles.restrict,molecule,coulomb,nuclearRepulsion,z3,div_eq_mul_inv,←mul_sum]; /-> ⊢ (∑ x_1, ∑ x_2 < x_1, ‖x x_1 - x x_2‖⁻¹ - Z * ∑ i, ‖x i‖⁻¹) * u x ^ 2 = (∑ x_1, ∑ x_2 < x_1, ‖x x_1 - x x_2‖⁻¹) * u x ^ 2 - Z * ((∑ i, ‖x i‖⁻¹) * u x ^ 2) -/ ring
  rw [energy_eq (wS Z) h]; simp only [e]
  --> ⊢ ∑ i, (∫ (x : Config 7), gradSqOf i u x) / (2 * (Sy Z).mass i) + ∫ (x : Fin 7 → Space), ∑ i, ∑ j < i, 1 / ‖x i - x j‖ * u x ^ 2 - Z * ∑ i, 1 / ‖x i - 0‖ * u x ^ 2 = qT u - Z * qW u + qV u
  simp (disch:=fun_prop) only [integral_sub,integral_const_mul,integral_finsetSum]
  --> ⊢ … + ((∑ x, ∑ i < x, ∫ (a : Fin 7 → Space), 1 / ‖a x - a i‖ * u a ^ 2) - Z * ∑ i, ∫ (a : Fin 7 → Space), 1 / ‖a i - 0‖ * u a ^ 2) = qT u - Z * qW u + qV u
  simp only [qT,qW,qV,Sy,Particles.restrict,molecule,sub_zero,mul_one]; /-> ⊢ ∑ x, (∫ (x_1 : Config 7), gradSqOf x u x_1) / 2 + (… - Z * ∑ x, ∫ (a : Fin 7 → Space), 1 / ‖a x‖ * u a ^ 2) = (∑ i, (∫ (x : Config 7), gradSqOf i u x) / 2 - Z * ∑ i, ∫ (x : Config 7), 1 / ‖x i‖ * u x ^ 2) + ∑ i, ∑ j < i, ∫ (x : Config 7), 1 / ‖x i - x j‖ * u x ^ 2 -/ ring
lemma Ok.lc {u v} (h:Ok u) (g:Ok v) (a b) : Ok (lc a b u v) := by
  unfold _root_.lc
  --> ⊢ Ok fun x => a * u x + b * v x
  refine ⟨by have:=h.1; have:=g.1; fun_prop,fun i j n s x=>?_,fun j n x=>?_⟩
  --> i j : Fin 7;  n : i ≠ j;  s : ↑i < 5 ↔ ↑j < 5;  x : Fin 7 → Space
  --> ⊢ (fun x => a * u x + b * v x) (x ∘ ⇑(Equiv.swap i j)) = -(fun x => a * u x + b * v x) x
  · simp only [h.2.1 i j n s,g.2.1 i j n s]; /-> ⊢ a * -u x + b * -v x = -(a * u x + b * v x) -/ ring
  --> j : Fin 7;  n : 5 ≤ ↑j;  x : Fin 7 → Space
  --> ⊢ (fun x => a * u x + b * v x) x = ∑ i with ↑i < 5, (fun x => a * u x + b * v x) (x ∘ ⇑(Equiv.swap i j))
  · simp only [sum_add_distrib,←mul_sum,←h.2.2 j n x,←g.2.2 j n x]
lemma nlc {u v} (h:Test u) (g:Test v) (a b) : qN (lc a b u v)=a^2*qN u+2*a*b*(∫x,v x*u x)+b^2*qN v := by
  have e (x) : lc a b u v x^2=a^2*u x^2+2*a*b*(v x*u x)+b^2*v x^2 := by unfold lc; /-> ⊢ (a * u x + b * v x) ^ 2 = a ^ 2 * u x ^ 2 + 2 * a * b * (v x * u x) + b ^ 2 * v x ^ 2 -/ ring
  simp (disch:=fun_prop) only [qN,e,integral_add,integral_const_mul]
lemma elc {u v} (h:Test u) (g:Test v) (Z a b) : (Sy Z).energy (lc a b u v)=a^2*(Sy Z).energy u+2*a*b*form (Sy Z) u v+b^2*(Sy Z).energy v := by
  have t : ∀i∈(univ:Finset (Fin 2)),Trial (![u,v] i) := by simp [h.trial,g.trial]
  have := form_sum_sum (wS Z) univ univ ![a,b] ![a,b] t t
  --> this : (form (Sy Z) (fun x => ∑ i, ![a, b] i * ![u, v] i x) fun x => ∑ j, ![a, b] j * ![u, v] j x) = ∑ i, ∑ j, ![a, b] i * form (Sy Z) (![u, v] i) (![u, v] j) * ![a, b] j
  have c : form (Sy Z) v u=form (Sy Z) u v := form_comm ..
  simp [form_self,c] at this
  --> this : ((Sy Z).energy fun x => a * u x + b * v x) = a * (Sy Z).energy u * a + a * form (Sy Z) u v * b + (b * form (Sy Z) u v * a + b * (Sy Z).energy v * b)
  exact this.trans (by ring)
lemma sim {u} (h:Ok u) (Q:Space≃ₗᵢ[ℝ]Space) {t:ℝ} (ht:0<t) (v:(Config 7→ℝ)) (e:v=fun x=>u fun i=>t•Q (x i)+0) : Ok v ∧ qN v=qN u/t^21 ∧ qT v=t^2*qT u/t^21 ∧ qW v=t*qW u/t^21 ∧ qV v=t*qV u/t^21 := by
  have S (f:(Config 7→ℝ)) := similarity Q 0 ht f
  --> S : ∀ (f : Config 7 → ℝ), (∫ (x : Config 7), f fun i => t • Q (x i) + 0) = (∫ (x : Config 7), f x) / t ^ (7 * 3) ∧ (Test f → Test fun x => f fun i => t • Q (x i) + 0) ∧ ∀ (j : Fin 7) (x : Config 7), gradSqOf j (fun x => f fun i => t • Q (x i) + 0) x = t ^ 2 * gradSqOf j f fun i => t • Q (x i) + 0
  have I (w:(Config 7→ℝ)) (k:∀x:Config 7,w x=t*w fun i=>t•Q (x i)+0) : ∫x,w x*v x^2=t*(∫x,w x*u x^2)/t^21 := by
    rw [mul_div_assoc,←(S _).1,←integral_const_mul,e]; congr 1; ext x; /-> x : Config 7  ⊢ w x * (fun x => u fun i => t • Q (x i) + 0) x ^ 2 = t * ((w fun i => t • Q (x i) + 0) * (u fun i => t • Q (x i) + 0) ^ 2) -/ rw [k x,mul_assoc]
  subst e
  --> I : ∀ (w : Config 7 → ℝ), … → ∫ (x : Config 7), w x * (fun x => u fun i => t • Q (x i) + 0) x ^ 2 = …
  --> ⊢ (Ok fun x => u fun i => t • Q (x i) + 0) ∧ (qN fun x => u fun i => t • Q (x i) + 0) = qN u / t ^ 21 ∧ (qT fun x => u fun i => t • Q (x i) + 0) = t ^ 2 * qT u / t ^ 21 ∧ (qW fun x => u fun i => t • Q (x i) + 0) = t * qW u / t ^ 21 ∧ (qV fun x => u fun i => t • Q (x i) + 0) = t * qV u / t ^ 21
  refine ⟨⟨(S u).2.1 h.1,fun i j n s x=>h.2.1 i j n s fun i=>t•Q (x i)+0,fun j n x=>h.2.2 j n _⟩,(S fun x=>u x^2).1,?_,?_,?_⟩
  --> ⊢ (qT fun x => u fun i => t • Q (x i) + 0) = t ^ 2 * qT u / t ^ 21
  · simp only [qT,(S u).2.2,integral_const_mul,mul_sum,sum_div]; refine sum_congr rfl fun i _=>?_
    --> i : Fin 7;  x✝ : i ∈ univ
    --> ⊢ (t ^ 2 * ∫ (a : Config 7), gradSqOf i u fun i => t • Q (a i) + 0) / 2 = t ^ 2 * ((∫ (x : Config 7), gradSqOf i u x) / 2) / t ^ 21
    rw [(S (gradSqOf i u)).1]; /-> ⊢ t ^ 2 * ((∫ (x : Config 7), gradSqOf i u x) / t ^ (7 * 3)) / 2 = … -/ ring
  --> ⊢ (qW fun x => u fun i => t • Q (x i) + 0) = t * qW u / t ^ 21
  · simp only [qW,mul_sum,sum_div]; refine sum_congr rfl fun i _=>I _ fun x=>?_
    --> i : Fin 7;  x✝ : i ∈ univ;  x : Config 7  ⊢ 1 / ‖x i‖ = t * (1 / ‖(fun i => t • Q (x i) + 0) i‖)
    simp [norm_smul,abs_of_pos ht]; /-> ⊢ ‖x i‖⁻¹ = t * (‖x i‖⁻¹ * t⁻¹) -/ field_simp
  --> ⊢ (qV fun x => u fun i => t • Q (x i) + 0) = t * qV u / t ^ 21
  · simp only [qV,mul_sum,sum_div]; refine sum_congr rfl fun i _=>sum_congr rfl fun j _=>I _ fun x=>?_
    --> i : Fin 7;  x✝¹ : i ∈ univ;  j : Fin 7;  x✝ : j ∈ Iio i;  x : Config 7
    --> ⊢ 1 / ‖x i - x j‖ = t * (1 / ‖(fun i => t • Q (x i) + 0) i - (fun i => t • Q (x i) + 0) j‖)
    simp only [add_zero,←smul_sub,←map_sub,norm_smul,Q.norm_map,Real.norm_of_nonneg ht.le]; /-> ⊢ 1 / ‖x i - x j‖ = t * (1 / (t * ‖x i - x j‖)) -/ field_simp
def dil (t:ℝ) (u:(Config 7→ℝ)) : (Config 7→ℝ) := fun x=>u fun i=>t•x i+0
lemma dilq {u} (h:Ok u) (t:ℝ) (ht:0<t) : Ok (dil t u) ∧ qN (dil t u)=qN u/t^21 ∧ qT (dil t u)=t^2*qT u/t^21 ∧ qW (dil t u)=t*qW u/t^21 ∧ qV (dil t u)=t*qV u/t^21 := sim h (.refl ℝ _) ht _ rfl
lemma Sg.dil {s u} (h:Sg s u) (t) : Sg s (dil t u) := fun x=>by simpa [_root_.dil,Pi.neg_def] using h fun i=>t•x i
lemma trial7 (F:NB.Facts) : ∃u,Ok u ∧ 0<qN u ∧ qT u-46*qW u+qV u<((-3433.247)+190.028+0.001)*qN u ∧ qT u-46*qW u+46/47*qV u<((-3433.247)+46/47*190.028+0.001)*qN u := by
  have O (n) (h:n≤160) : Orbitals n ph := ⟨fun i _=>pht F i,fun i _ j _=>(orb F).overlap i (by omega) j (by omega)⟩
  have a:=O 5 (by omega); have b:=O 2 (by omega)
  --> a : Orbitals 5 ph;  b : Orbitals 2 ph
  obtain ⟨t,p,n⟩ := occupy_spec (N:=7) a b rfl
  --> t : Trial (occupy 7 5 ph ph);  p : Pauli 5 (occupy 7 5 ph ph)
  --> n : ∫ (x : Config 7), occupy 7 5 ph ph x ^ 2 = 1
  have A := (elements_molecule 7 5 [(46,!₂[0,0,0])]).single a b rfl
  have B := (elements_mean (N:=7) (V:=fun x=>∑i,∑j∈Iio i,1/‖x i-x j‖) (c:=0) (v:=fun _=>0) (w:=fun x y=>1/‖x-y‖) {eq:=by simp,symm:=fun x y=>by rw [norm_sub_rev]}).single a b rfl
  have J (i j) := EReq F i i j j (by simp)
  --> J : ∀ (i j : ℕ), ∫ (x : Space) (y : Space), (ph i * ph i) x * (ph j * ph j) y / ‖x - y‖ = ER i i j j
  have K (i j) := EReq F i j j i (by simp)
  --> K : ∀ (i j : ℕ), ∫ (x : Space) (y : Space), (ph i * ph j) x * (ph j * ph i) y / ‖x - y‖ = ER i j j i
  have H (n) (h:n≤160) : ∑i∈range n,form₁ (fun y=> -(([(46,!₂[0,0,0])]:List (ℝ×Space)).map fun n=>n.1/‖y-n.2‖).sum) (ph i) (ph i)=E1 n := sc fun i hi=>by
    --> n : ℕ;  h : n ≤ 160;  i : ℕ;  hi : i < n
    --> ⊢ form₁ (fun y => -(List.map (fun n => n.1 / ‖y - n.2‖) [(46, !₂[0, 0, 0])]).sum) (ph i) (ph i) = e0 + ∑ a ∈ range 190, ∑ b ∈ range 190, UU i a * HH a b * UU i b
    have := shift (pht F i)
    --> this : form₁ vv (ph i) (ph i) = form₁ (fun x => -46 / ‖x‖) (ph i) (ph i) - e0 * ∫ (x : Space), ph i x ^ 2
    simp only [sq,(O n h).overlap i hi i hi] at this
    --> this : form₁ vv (ph i) (ph i) = form₁ (fun x => -46 / ‖x‖) (ph i) (ph i) - e0 * if True then 1 else 0
    rw [←HHeq F]; change _=e0+form₁ vv (ph i) (ph i); /-> ⊢ … = e0 + form₁ vv (ph i) (ph i) -/ simp [this,z3,neg_div]
  rw [H 5 (by omega),H 2 (by omega)] at A
  simp only [mul_one_div,J,K,zero_mul,integral_zero,sum_const_zero,nuclearRepulsion,List.map_nil,List.sum_nil] at A B
  --> A : form (molecule 7 5 [(46, !₂[0, 0, 0])]) (occupy 7 5 ph ph) (occupy 7 5 ph ph) = 0 + 0 + E1 5 + E1 2 + (∑ x ∈ range 5, ∑ x_1 ∈ range 5, (ER x x x_1 x_1 - ER x x_1 x_1 x) + ∑ x ∈ range 2, ∑ x_1 ∈ range 2, (ER x x x_1 x_1 - ER x x_1 x_1 x) + ∑ x ∈ range 5, ∑ x_1 ∈ range 2, ER x x x_1 x_1 + ∑ x ∈ range 2, ∑ x_1 ∈ range 5, ER x x x_1 x_1) / 2
  --> B : ∫ (x : Config 7), (∑ i, ∑ j < i, 1 / ‖x i - x j‖) * (occupy 7 5 ph ph x * occupy 7 5 ph ph x) = 0 + 0 + 0 + (∑ x ∈ range 5, ∑ x_1 ∈ range 5, (ER x x x_1 x_1 - ER x x_1 x_1 x) + ∑ x ∈ range 2, ∑ x_1 ∈ range 2, (ER x x x_1 x_1 - ER x x_1 x_1 x) + ∑ x ∈ range 5, ∑ x_1 ∈ range 2, ER x x x_1 x_1 + ∑ x ∈ range 2, ∑ x_1 ∈ range 5, ER x x x_1 x_1) / 2
  obtain ⟨U,hU,ok⟩ := ((smoothable_pauli 5).and (smoothable_spin 5)).admits t ⟨p,pure7 ph⟩
  --> U : ℕ → Config 7 → ℝ;  hU : Approximates U (occupy 7 5 ph ph)
  --> ok : ∀ (n : ℕ), (fun ψ => Pauli 5 ψ ∧ ∀ (j : Fin 7), 5 ≤ ↑j → ∀ (x : Config 7), ψ x = ∑ i with ↑i < 5, ψ (x ∘ ⇑(Equiv.swap i j))) (U n)
  have TN := hU.value.sq.integral
  --> TN : Filter.Tendsto (fun n => ∫ (x : Config 7), U n x ^ 2) Filter.atTop (nhds (∫ (x : Config 7), occupy 7 5 ph ph x ^ 2))
  have TE := hU.tendsto_form hU (regular_molecule 7 5 [(46,!₂[0,0,0])]).weight
  --> TE : Filter.Tendsto (fun n => form (molecule 7 5 [(46, !₂[0, 0, 0])]) (U n) (U n)) Filter.atTop (nhds (form (molecule 7 5 [(46, !₂[0, 0, 0])]) (occupy 7 5 ph ph) (occupy 7 5 ph ph)))
  have TV := (hU.value.mul hU.value).integral_mul (V:=fun x:Config 7=>∑i,∑j∈Iio i,1/‖x i-x j‖) (by fun_prop)
  --> TV : Filter.Tendsto (fun n => ∫ (x : Config 7), (∑ i, ∑ j < i, 1 / ‖x i - x j‖) * (U n x * U n x)) Filter.atTop (nhds (∫ (x : Config 7), (∑ i, ∑ j < i, 1 / ‖x i - x j‖) * (occupy 7 5 ph ph x * occupy 7 5 ph ph x)))
  rw [n] at TN; rw [A] at TE; rw [B] at TV
  --> TN : Filter.Tendsto (fun n => ∫ (x : Config 7), U n x ^ 2) Filter.atTop (nhds 1)
  --> TE : Filter.Tendsto … Filter.atTop (nhds (0 + 0 + E1 5 + E1 2 + (∑ x ∈ range 5, ∑ x_1 ∈ range 5, (ER x x x_1 x_1 - ER x x_1 x_1 x) + ∑ x ∈ range 2, ∑ x_1 ∈ range 2, (ER x x x_1 x_1 - ER x x_1 x_1 x) + ∑ x ∈ range 5, ∑ x_1 ∈ range 2, ER x x x_1 x_1 + ∑ x ∈ range 2, ∑ x_1 ∈ range 5, ER x x x_1 x_1) / 2))
  --> TV : Filter.Tendsto … Filter.atTop (nhds (0 + 0 + 0 + (∑ x ∈ range 5, ∑ x_1 ∈ range 5, (ER x x x_1 x_1 - ER x x_1 x_1 x) + ∑ x ∈ range 2, ∑ x_1 ∈ range 2, (ER x x x_1 x_1 - ER x x_1 x_1 x) + ∑ x ∈ range 5, ∑ x_1 ∈ range 2, ER x x x_1 x_1 + ∑ x ∈ range 2, ∑ x_1 ∈ range 5, ER x x x_1 x_1) / 2))
  have f:=F.2.2.2.2.2.1; have g:=F.2.2.2.2.2.2.1
  --> f : E1 5 + E1 2 ≤ -3433.247;  g : E2 ≤ 190.028
  simp only [E2,EJ,EK] at g
  --> g : (∑ i ∈ range 5, ∑ j ∈ range 5, ER i i j j - ∑ i ∈ range 5, ∑ j ∈ range 5, ER i j j i + ∑ i ∈ range 2, ∑ j ∈ range 2, ER i i j j - ∑ i ∈ range 2, ∑ j ∈ range 2, ER i j j i + ∑ i ∈ range 5, ∑ j ∈ range 2, ER i i j j + ∑ i ∈ range 2, ∑ j ∈ range 5, ER i i j j) / 2 ≤ 190.028
  obtain ⟨k,x,y,z⟩ := ((TN.eventually_const_lt one_pos).and ((TE.eventually_lt (TN.const_mul ((-3433.247)+190.028+0.001)) (by simp only [sum_sub_distrib]; linarith only [f,g])).and ((TE.sub (TV.div_const 47)).eventually_lt (TN.const_mul ((-3433.247)+46/47*190.028+0.001)) (by simp only [sum_sub_distrib]; linarith only [f,g])))).exists
  --> k : ℕ;  x : 0 < ∫ (x : Config 7), U k x ^ 2
  --> y : form (molecule 7 5 [(46, !₂[0, 0, 0])]) (U k) (U k) < (-3433.247 + 190.028 + 1e-3) * ∫ (x : Config 7), U k x ^ 2
  --> z : form (molecule 7 5 [(46, !₂[0, 0, 0])]) (U k) (U k) - (∫ (x : Config 7), (∑ i, ∑ j < i, 1 / ‖x i - x j‖) * (U k x * U k x)) / 47 < (-3433.247 + 46 / 47 * 190.028 + 1e-3) * ∫ (x : Config 7), U k x ^ 2
  have T:=hU.test k
  --> T : Test (U k)
  have e : form (molecule 7 5 [(46,!₂[0,0,0])]) (U k) (U k)=_ := (form_self _ _).trans (enq 46 T.trial)
  --> e : form (molecule 7 5 [(46, !₂[0, 0, 0])]) (U k) (U k) = qT (U k) - 46 * qW (U k) + qV (U k)
  have v : ∫x,(∑i,∑j∈Iio i,1/‖x i-x j‖)*(U k x*U k x)=qV (U k) := by
    generalize U k=u at T
    --> u : Config 7 → ℝ;  T : Test u
    --> ⊢ ∫ (x : Config 7), (∑ i, ∑ j < i, 1 / ‖x i - x j‖) * (u x * u x) = qV u
    simp only [←sq,sum_mul]; /-> ⊢ ∫ (x : Config 7), ∑ x_1, ∑ i < x_1, 1 / ‖x x_1 - x i‖ * u x ^ 2 = qV u -/ simp (disch:=fun_prop) only [integral_finsetSum,qV]
  refine ⟨U k,⟨T,ok k⟩,x,?_,?_⟩ <;> unfold qN <;> linarith only [y,z,e,v]
end
end

-- Module ND
def ND.Facts : Prop :=
  (∀ «A» : ℕ, «A» < (1024 : ℕ) → (∀ «z» : ℕ, «z» < (7 : ℕ) → (((2 : ℕ) < (((((Numerics.«bt» «A» (1 : ℕ)) + (Numerics.«bt» «A» (3 : ℕ))) + (Numerics.«bt» «A» (5 : ℕ))) + (Numerics.«bt» «A» (7 : ℕ))) + (Numerics.«bt» «A» (9 : ℕ)))) ∨ (((«z» < (4 : ℕ)) ∧ («A» = (351 : ℕ))) ∨ ((((1 : ℕ) < «z») ∧ ((«A» = (375 : ℕ)) ∨ ((«A» = (471 : ℕ)) ∨ («A» = (855 : ℕ))))) ∨ ((Numerics.«LL» «z» «A») ≤ (((7 : ℝ) * (((Numerics.«e0») - (1 : ℝ)) - (Numerics.«ka»))) - (Numerics.«lev» «z»)))))))) ∧
  True
section

end

-- Module Main
theorem Facts.NB (h : _root_.Facts) : NB.Facts := …  -- left out, as it's much like another proof
theorem Facts.NC (h : _root_.Facts) : NC.Facts := …  -- left out, as it's much like another proof
theorem Facts.ND (h : _root_.Facts) : ND.Facts :=
  ⟨h.2.2.2.2.2.2.2.2.2.2.2.2.2.1, trivial⟩
section
noncomputable section
open QM Numerics Finset
set_option maxHeartbeats 1000000
open QM.Fock
structure AF : Prop where
  b:NB.Facts
  c:NC.Facts
  d:ND.Facts
def GE' (Z) := (Sy Z).groundEnergy
def QQ (Z u) := (Sy Z).energy u-GE' Z*qN u
def Gap (Z:ℝ) := (∀u,Ok u→Sg 1 u→0.01*qN u≤QQ Z u) ∧ ∀u v,Ok u→Ok v→Sg (-1) u→Sg (-1) v→∃a b:ℝ,0<a^2+b^2 ∧ 90.23*qN (lc a b u v)≤QQ Z (lc a b u v)
lemma qn0 (u) : 0≤qN u := by unfold qN; /-> ⊢ 0 ≤ ∫ (x : Config 7), u x ^ 2 -/ positivity
section
variable (F:AF)
include F
lemma cert {u} (h:Ok u) (z) (hz:z<7) (s:z<4→ell F.b [0,1,2,3,4,6,8] (embed 5 u)=0) (o:1<z→Sg (-1) u) : lev z*qN u≤qT u-46*qW u+tt z*qV u := by
  have A:=lo F.b h.1 h.2.1 F.c hz
  --> A : (car ⋯).LB (embed 5 u) (qT u - 46 * qW u + tt z * qV u - 7 * (e0 - 1 - ka) * qN u) (LL z)
  have N:=(car F.b).nsplit inv0 (embed 5 u)
  --> N : ‖embed 5 u‖ ^ 2 = ∑ A ∈ range 1024, ‖((car ⋯).v A) (embed 5 u)‖ ^ 2
  rw [←real_inner_self_eq_norm_sq,inner_embed h.2.1 h.1.rapid h.1.rapid] at N
  --> N : ∫ (x : Config 7), u x * u x = ∑ A ∈ range 1024, ‖((car ⋯).v A) (embed 5 u)‖ ^ 2
  simp only [←sq] at N
  --> N : ∫ (x : Config 7), u x ^ 2 = ∑ A ∈ range 1024, ‖((car ⋯).v A) (embed 5 u)‖ ^ 2
  have B : ∑A∈range 1024,LL z A*‖(car F.b).v A (embed 5 u)‖^2≤(7*(e0-1-ka)-lev z)*qN u := by
    rw [qN,N,mul_sum]; refine sum_le_sum fun A a=>?_
    --> A : ℕ;  a : A ∈ range 1024
    --> ⊢ LL z A * ‖((car ⋯).v A) (embed 5 u)‖ ^ 2 ≤ (7 * (e0 - 1 - ka) - lev z) * ‖((car ⋯).v A) (embed 5 u)‖ ^ 2
    have K (g:1<z) (l A) (c:chain l A ∧ l.length=7) (e) := kill7 F.b h.1 l A c (pz F.b l A _ _ c.1 (pare h.1 (o g)) e)
    --> K : 1 < z → ∀ (l : List ℕ) (A : ℕ), chain l A = true ∧ l.length = 7 → -1 * (List.map ps l).prod = -1 → ‖((car ⋯).v A) (embed 5 u)‖ = 0
    rcases F.d.1 A (mem_range.1 a) z (by simpa) with d|⟨g,rfl⟩|⟨g,rfl|rfl|rfl⟩|d
    --> d : 2 < bt A 1 + bt A 3 + bt A 5 + bt A 7 + bt A 9
    · rw [(car F.b).dead (by simpa [spinCount] using Tem F.b h.1 1) d]; /-> ⊢ LL z A * 0 ^ 2 ≤ (7 * (e0 - 1 - ka) - lev z) * 0 ^ 2 -/ simp
    --> A : (car ⋯).LB (embed 5 u) (qT u - 46 * qW u + tt z * qV u - 7 * (e0 - 1 - ka) * qN u) (LL z)
    --> g : z < 4;  a : 351 ∈ range 1024
    --> ⊢ LL z 351 * ‖((car ⋯).v 351) (embed 5 u)‖ ^ 2 ≤ (7 * (e0 - 1 - ka) - lev z) * ‖((car ⋯).v 351) (embed 5 u)‖ ^ 2
    · rw [kill7 F.b h.1 _ 351 (by decide) (s g)]; /-> ⊢ LL z 351 * 0 ^ 2 ≤ (7 * (e0 - 1 - ka) - lev z) * 0 ^ 2 -/ simp
    --> A : (car ⋯).LB (embed 5 u) (qT u - 46 * qW u + tt z * qV u - 7 * (e0 - 1 - ka) * qN u) (LL z)
    --> g : 1 < z;  a : 375 ∈ range 1024
    --> ⊢ LL z 375 * ‖((car ⋯).v 375) (embed 5 u)‖ ^ 2 ≤ (7 * (e0 - 1 - ka) - lev z) * ‖((car ⋯).v 375) (embed 5 u)‖ ^ 2
    · rw [K g [0,1,2,4,5,6,8] 375 (by decide) (by norm_num [ps])]; /-> ⊢ LL z 375 * 0 ^ 2 ≤ (7 * (e0 - 1 - ka) - lev z) * 0 ^ 2 -/ simp
    --> A : (car ⋯).LB (embed 5 u) (qT u - 46 * qW u + tt z * qV u - 7 * (e0 - 1 - ka) * qN u) (LL z)
    --> g : 1 < z;  a : 471 ∈ range 1024
    --> ⊢ LL z 471 * ‖((car ⋯).v 471) (embed 5 u)‖ ^ 2 ≤ (7 * (e0 - 1 - ka) - lev z) * ‖((car ⋯).v 471) (embed 5 u)‖ ^ 2
    · rw [K g [0,1,2,4,7,6,8] 471 (by decide) (by norm_num [ps])]; /-> ⊢ LL z 471 * 0 ^ 2 ≤ (7 * (e0 - 1 - ka) - lev z) * 0 ^ 2 -/ simp
    --> A : (car ⋯).LB (embed 5 u) (qT u - 46 * qW u + tt z * qV u - 7 * (e0 - 1 - ka) * qN u) (LL z)
    --> g : 1 < z;  a : 855 ∈ range 1024
    --> ⊢ LL z 855 * ‖((car ⋯).v 855) (embed 5 u)‖ ^ 2 ≤ (7 * (e0 - 1 - ka) - lev z) * ‖((car ⋯).v 855) (embed 5 u)‖ ^ 2
    · rw [K g [0,1,2,4,9,6,8] 855 (by decide) (by norm_num [ps])]; /-> ⊢ LL z 855 * 0 ^ 2 ≤ (7 * (e0 - 1 - ka) - lev z) * 0 ^ 2 -/ simp
    --> d : LL z A ≤ 7 * (e0 - 1 - ka) - lev z
    · exact mul_le_mul_of_nonneg_right d (sq_nonneg _)
  unfold CAR.LB at A; /-> A : 0 ≤ qT u - 46 * qW u + tt z * qV u - 7 * (e0 - 1 - ka) * qN u + ∑ A ∈ range 1024, LL z A * ‖((car ⋯).v A) (embed 5 u)‖ ^ 2 -/ linarith only [A,B]
lemma reg (Z) : Regular (Sy Z) := by
  obtain ⟨u,h,n,_⟩:=trial7 F.b
  --> u : Config 7 → ℝ;  h : Ok u;  n : 0 < qN u
  --> right✝ : qT u - 46 * qW u + qV u < (-3433.247 + 190.028 + 1e-3) * qN u ∧ qT u - 46 * qW u + 46 / 47 * qV u < (-3433.247 + 46 / 47 * 190.028 + 1e-3) * qN u
  refine (regular_molecule _ _ _).restrict (φ:=u) (h.1.admits h.2) n fun t f g _ _ a b j hj x=>?_
  --> t : ℝ;  f g : Config 7 → ℝ;  x✝¹ : Test f;  x✝ : Test g;  a : PureSpin 5 f;  b : PureSpin 5 g
  --> j : Fin 7;  hj : 5 ≤ ↑j;  x : Fin 7 → Space
  --> ⊢ (fun x => t * f x + g x) x = ∑ i with ↑i < 5, (fun x => t * f x + g x) (x ∘ ⇑(Equiv.swap i j))
  simp only [sum_add_distrib,←mul_sum,←a j hj x,←b j hj x]
lemma Q0 (Z) {u} (h:Ok u) : 0≤QQ Z u := sub_nonneg.2 ((reg F Z).le_groundEnergy_iff.1 le_rfl u h.1 h.2)
lemma ups : GE' 46≤(-3243.218:ℝ) ∧ GE' 47≤(-3389.981:ℝ) := by
  obtain ⟨u,h,n,a,b⟩:=trial7 F.b
  --> u : Config 7 → ℝ;  h : Ok u;  n : 0 < qN u
  --> a : qT u - 46 * qW u + qV u < (-3433.247 + 190.028 + 1e-3) * qN u
  --> b : qT u - 46 * qW u + 46 / 47 * qV u < (-3433.247 + 46 / 47 * 190.028 + 1e-3) * qN u
  obtain ⟨k,d⟩:=dilq h (47/46) (by norm_num)
  --> k : Ok (dil (47 / 46) u)
  --> d : qN (dil (47 / 46) u) = qN u / (47 / 46) ^ 21 ∧ qT (dil (47 / 46) u) = (47 / 46) ^ 2 * qT u / (47 / 46) ^ 21 ∧ qW (dil (47 / 46) u) = 47 / 46 * qW u / (47 / 46) ^ 21 ∧ qV (dil (47 / 46) u) = 47 / 46 * qV u / (47 / 46) ^ 21
  have A:=Q0 F 46 h; have B:=Q0 F 47 k
  --> A : 0 ≤ QQ 46 u;  B : 0 ≤ QQ 47 (dil (47 / 46) u)
  simp only [QQ,enq _ h.1.trial,enq _ k.1.trial,d] at A B
  --> A : 0 ≤ qT u - 46 * qW u + qV u - GE' 46 * qN u
  --> B : 0 ≤ (47 / 46) ^ 2 * qT u / (47 / 46) ^ 21 - 47 * (47 / 46 * qW u / (47 / 46) ^ 21) + 47 / 46 * qV u / (47 / 46) ^ 21 - GE' 47 * (qN u / (47 / 46) ^ 21)
  norm_num at B
  --> B : GE' 47 * (qN u / (130033429462229783044185156533092847 / 82777911581884779619417251377053696)) ≤ 2209 / 2116 * qT u / (130033429462229783044185156533092847 / 82777911581884779619417251377053696) - 47 * (47 / 46 * qW u / (130033429462229783044185156533092847 / 82777911581884779619417251377053696)) + 47 / 46 * qV u / (130033429462229783044185156533092847 / 82777911581884779619417251377053696)
  constructor <;> apply le_of_mul_le_mul_right _ n <;> linarith
lemma gapg (Z t c:ℝ) (ht:0<t) (z) (hz:z<2) (H:∀u,Ok u→∀k,k=z∨k=z+2→lev k*qN (dil t u)≤qT (dil t u)-46*qW (dil t u)+tt k*qV (dil t u)→(if k=z then 0.01 else 90.23)*qN u≤QQ Z u) : Gap Z := by
  have D {u} (h:Ok u) := (dilq h t ht).1
  --> D : ∀ {u : Config 7 → ℝ}, Ok u → Ok (dil t u)
  refine ⟨fun u h s=>?_,fun u v h g s r=>?_⟩
  --> u : Config 7 → ℝ;  h : Ok u;  s : Sg 1 u  ⊢ 1e-2 * qN u ≤ QQ Z u
  · simpa using H u h z (by simp) (cert F (D h) z (by omega) (fun _=>pz F.b _ 351 1 _ (by decide) (pare (D h).1 (s.dil t)) (by norm_num [ps])) (by omega))
  --> u v : Config 7 → ℝ;  h : Ok u;  g : Ok v;  s : Sg (-1) u;  r : Sg (-1) v
  --> ⊢ ∃ a b, 0 < a ^ 2 + b ^ 2 ∧ 90.23 * qN (lc a b u v) ≤ QQ Z (lc a b u v)
  have X (x y:ℝ) : ∃a b:ℝ,0<a^2+b^2 ∧ a*x+b*y=0 := by
    by_cases h:x=0
    --> h : x = 0
    · exact ⟨1,0,by simp,by simpa⟩
    --> h : ¬x = 0
    · exact ⟨-y,x,by positivity,by ring⟩
  obtain ⟨a,b,p,e⟩:=X (ell F.b [0,1,2,3,4,6,8] (embed 5 (dil t u))) (ell F.b [0,1,2,3,4,6,8] (embed 5 (dil t v)))
  --> a b : ℝ;  p : 0 < a ^ 2 + b ^ 2
  --> e : a * ell ⋯ [0, 1, 2, 3, 4, 6, 8] (embed 5 (dil t u)) + b * ell ⋯ [0, 1, 2, 3, 4, 6, 8] (embed 5 (dil t v)) = 0
  have := H _ (h.lc g a b) (z+2) (by simp) (cert F (D (h.lc g a b)) _ (by omega) (fun _=>by
    --> x✝ : z + 2 < 4  ⊢ ell ⋯ [0, 1, 2, 3, 4, 6, 8] (embed 5 (dil t (lc a b u v))) = 0
    rw [show dil t (lc a b u v)=lc a b (dil t u) (dil t v) from rfl,eml (D h).1 (D g).1]; simpa [ell] using e) fun _=>Sg.dil (fun x=>by simp only [lc,s x,r x]; ring) t)
  --> this : (if z + 2 = z then 1e-2 else 90.23) * qN (lc a b u v) ≤ QQ Z (lc a b u v)
  exact ⟨a,b,p,by simpa using this⟩
lemma gaps : Gap 46 ∧ Gap 47 := by
  refine ⟨gapg F 46 1 0 one_pos 0 (by omega) ?_,gapg F 47 (46/47) 0 (by norm_num) 1 (by omega) ?_⟩
  --> ⊢ ∀ (u : Config 7 → ℝ), Ok u → ∀ (k : ℕ), k = 0 ∨ k = 0 + 2 → lev k * qN (dil 1 u) ≤ qT (dil 1 u) - 46 * qW (dil 1 u) + tt k * qV (dil 1 u) → (if k = 0 then 1e-2 else 90.23) * qN u ≤ QQ 46 u
  all_goals
    intro u h k hk H
    have a:=mul_le_mul_of_nonneg_right (ups F).1 (qn0 u)
    have b:=mul_le_mul_of_nonneg_right (ups F).2 (qn0 u)
    simp only [(dilq h 1 one_pos).2,(dilq h (46/47) (by norm_num)).2] at H
    rw [QQ,enq _ h.1.trial]
    rcases hk with rfl|rfl <;> norm_num [lev,tt] at H ⊢ <;> linarith [qn0 u]
lemma oddp {Z u} (G:Gap Z) (s:(Sy Z).IsState u) (E:(Sy Z).energy u≤GE' Z+1e-18) : ∃o e,Ok o ∧ Ok e ∧ Sg (-1) o ∧ u=lc 1 1 o e ∧ qN o+qN e=1 ∧ qN e≤1e-16 ∧ QQ Z o≤1e-18 := by
  have h : Ok u := ⟨⟨s.1,s.2.1⟩,s.2.2.1⟩
  have n : qN u=1 := s.2.2.2
  obtain ⟨k,d⟩:=sim h (.neg ℝ) one_pos (fun x=>u (-x)) (by simp [Pi.neg_def])
  --> k : Ok fun x => u (-x)
  --> d : (qN fun x => u (-x)) = qN u / 1 ^ 21 ∧ (qT fun x => u (-x)) = 1 ^ 2 * qT u / 1 ^ 21 ∧ (qW fun x => u (-x)) = 1 * qW u / 1 ^ 21 ∧ (qV fun x => u (-x)) = 1 * qV u / 1 ^ 21
  have o:=h.lc k (1/2) (-1/2); have e:=h.lc k (1/2) (1/2)
  --> o : Ok (lc (1 / 2) (-1 / 2) u fun x => u (-x));  e : Ok (lc (1 / 2) (1 / 2) u fun x => u (-x))
  have A:=Q0 F Z o; have B:=Q0 F Z e; have C:=G.1 _ e fun x=>by simp [lc]; /-> A : 0 ≤ QQ Z (lc (1 / 2) (-1 / 2) u fun x => u (-x));  B : 0 ≤ QQ Z (lc (1 / 2) (1 / 2) u fun x => u (-x));  x : Config 7  ⊢ 2⁻¹ * u (-x) + 2⁻¹ * u x = 2⁻¹ * u x + 2⁻¹ * u (-x) -/ ring
  --> A : 0 ≤ QQ Z (lc (1 / 2) (-1 / 2) u fun x => u (-x))
  --> B : 0 ≤ QQ Z (lc (1 / 2) (1 / 2) u fun x => u (-x))
  --> C : 1e-2 * qN (lc (1 / 2) (1 / 2) u fun x => u (-x)) ≤ QQ Z (lc (1 / 2) (1 / 2) u fun x => u (-x))
  refine ⟨_,_,o,e,fun x=>by simp [lc]; ring,by ext; simp [lc]; ring,?_⟩
  --> ⊢ qN (lc (1 / 2) (-1 / 2) u fun x => u (-x)) + qN (lc (1 / 2) (1 / 2) u fun x => u (-x)) = 1 ∧ qN (lc (1 / 2) (1 / 2) u fun x => u (-x)) ≤ 1e-16 ∧ QQ Z (lc (1 / 2) (-1 / 2) u fun x => u (-x)) ≤ 1e-18
  simp only [QQ,elc h.1 k.1,nlc h.1 k.1,enq _ h.1.trial,enq _ k.1.trial,d,n] at A B C E ⊢
  --> A : 0 ≤ ((1 / 2) ^ 2 * (qT u - Z * qW u + qV u) + 2 * (1 / 2) * (-1 / 2) * form (Sy Z) u fun x => u (-x)) + (-1 / 2) ^ 2 * (1 ^ 2 * qT u / 1 ^ 21 - Z * (1 * qW u / 1 ^ 21) + 1 * qV u / 1 ^ 21) - GE' Z * (((1 / 2) ^ 2 * 1 + 2 * (1 / 2) * (-1 / 2) * ∫ (x : Config 7), u (-x) * u x) + (-1 / 2) ^ 2 * (1 / 1 ^ 21))
  --> B : 0 ≤ ((1 / 2) ^ 2 * (qT u - Z * qW u + qV u) + 2 * (1 / 2) * (1 / 2) * form (Sy Z) u fun x => u (-x)) + (1 / 2) ^ 2 * (1 ^ 2 * qT u / 1 ^ 21 - Z * (1 * qW u / 1 ^ 21) + 1 * qV u / 1 ^ 21) - GE' Z * (((1 / 2) ^ 2 * 1 + 2 * (1 / 2) * (1 / 2) * ∫ (x : Config 7), u (-x) * u x) + (1 / 2) ^ 2 * (1 / 1 ^ 21))
  --> C : 1e-2 * (((1 / 2) ^ 2 * 1 + 2 * (1 / 2) * (1 / 2) * ∫ (x : Config 7), u (-x) * u x) + (1 / 2) ^ 2 * (1 / 1 ^ 21)) ≤ ((1 / 2) ^ 2 * (qT u - Z * qW u + qV u) + 2 * (1 / 2) * (1 / 2) * form (Sy Z) u fun x => u (-x)) + (1 / 2) ^ 2 * (1 ^ 2 * qT u / 1 ^ 21 - Z * (1 * qW u / 1 ^ 21) + 1 * qV u / 1 ^ 21) - GE' Z * (((1 / 2) ^ 2 * 1 + 2 * (1 / 2) * (1 / 2) * ∫ (x : Config 7), u (-x) * u x) + (1 / 2) ^ 2 * (1 / 1 ^ 21))
  --> E : qT u - Z * qW u + qV u ≤ GE' Z + 1e-18  ⊢ (long)
  refine ⟨?_,?_,?_⟩ <;> linarith
lemma angl {Z u v} (G:Gap Z) (h:Ok u) (g:Ok v) (s:Sg (-1) u) (r:Sg (-1) v) (n:1-1e-16≤qN u) (m:1-1e-16≤qN v) (q:QQ Z u≤1e-18) : 90.23*(0.999999-1.000001*(∫x,v x*u x)^2)≤1.000001*QQ Z v := by
  obtain ⟨a,b,p,A⟩:=G.2 u v h g s r
  --> a b : ℝ;  p : 0 < a ^ 2 + b ^ 2;  A : 90.23 * qN (lc a b u v) ≤ QQ Z (lc a b u v)
  have B:=Q0 F Z (h.lc g (1000*a) (-b/1000))
  --> B : 0 ≤ QQ Z (lc (1000 * a) (-b / 1000) u v)
  by_contra! C
  --> C : 1.000001 * QQ Z v < 90.23 * (0.999999 - 1.000001 * (∫ (x : Config 7), v x * u x) ^ 2)  ⊢ False
  have C:=mul_le_mul_of_nonneg_left C.le (sq_nonneg b)
  --> C : b ^ 2 * (1.000001 * QQ Z v) ≤ b ^ 2 * (90.23 * (0.999999 - 1.000001 * (∫ (x : Config 7), v x * u x) ^ 2))
  have m:=mul_le_mul_of_nonneg_left m (sq_nonneg b)
  --> m : b ^ 2 * (1 - 1e-16) ≤ b ^ 2 * qN v
  have n:=mul_le_mul_of_nonneg_left n (sq_nonneg a)
  --> n : a ^ 2 * (1 - 1e-16) ≤ a ^ 2 * qN u
  have q:=mul_le_mul_of_nonneg_left q (sq_nonneg a)
  --> q : a ^ 2 * QQ Z u ≤ a ^ 2 * 1e-18
  simp only [QQ,elc h.1 g.1,nlc h.1 g.1] at A B C q
  --> C : b ^ 2 * (1.000001 * ((Sy Z).energy v - GE' Z * qN v)) ≤ …
  --> q : a ^ 2 * ((Sy Z).energy u - GE' Z * qN u) ≤ a ^ 2 * 1e-18
  --> A : 90.23 * ((a ^ 2 * qN u + 2 * a * b * ∫ (x : Config 7), v x * u x) + b ^ 2 * qN v) ≤ a ^ 2 * (Sy Z).energy u + 2 * a * b * form (Sy Z) u v + b ^ 2 * (Sy Z).energy v - GE' Z * ((a ^ 2 * qN u + 2 * a * b * ∫ (x : Config 7), v x * u x) + b ^ 2 * qN v)
  --> B : 0 ≤ (1000 * a) ^ 2 * (Sy Z).energy u + 2 * (1000 * a) * (-b / 1000) * form (Sy Z) u v + (-b / 1000) ^ 2 * (Sy Z).energy v - GE' Z * (((1000 * a) ^ 2 * qN u + 2 * (1000 * a) * (-b / 1000) * ∫ (x : Config 7), v x * u x) + (-b / 1000) ^ 2 * qN v)
  linarith [sq_nonneg (a+1.000001*b*∫x,v x*u x),sq_nonneg a,sq_nonneg b]
lemma fin7 {u v} (s:(Sy 46).IsState u) (r:(Sy 47).IsState v) (a:(Sy 46).energy u≤GE' 46+1e-18) (b:(Sy 47).energy v≤GE' 47+1e-18) : 0.97926≤(∫x,v x*u x)^2 := by
  obtain ⟨o,e,ho,he,so,rfl,n,ne,q⟩:=oddp F (gaps F).1 s a
  --> o e : Config 7 → ℝ;  ho : Ok o;  he : Ok e;  so : Sg (-1) o;  s : (Sy 46).IsState (lc 1 1 o e)
  --> a : (Sy 46).energy (lc 1 1 o e) ≤ GE' 46 + 1e-18;  n : qN o + qN e = 1;  ne : qN e ≤ 1e-16
  --> q : QQ 46 o ≤ 1e-18  ⊢ 0.97926 ≤ (∫ (x : Fin 7 → Space), v x * lc 1 1 o e x) ^ 2
  obtain ⟨p,f,hp,hf,sp,rfl,m,nf,w⟩:=oddp F (gaps F).2 r b
  --> p f : Config 7 → ℝ;  hp : Ok p;  hf : Ok f;  sp : Sg (-1) p;  r : (Sy 47).IsState (lc 1 1 p f)
  --> b : (Sy 47).energy (lc 1 1 p f) ≤ GE' 47 + 1e-18;  m : qN p + qN f = 1;  nf : qN f ≤ 1e-16
  --> w : QQ 47 p ≤ 1e-18  ⊢ 0.97926 ≤ (∫ (x : Fin 7 → Space), lc 1 1 p f x * lc 1 1 o e x) ^ 2
  have e0:=qn0 e; have f0:=qn0 f
  --> e0 : 0 ≤ qN e;  f0 : 0 ≤ qN f
  have A:=angl F (gaps F).1 ho hp so sp (by linarith) (by linarith) q
  --> A : 90.23 * (0.999999 - 1.000001 * (∫ (x : Config 7), p x * o x) ^ 2) ≤ 1.000001 * QQ 46 p
  have B:=angl F (gaps F).2 hp ho sp so (by linarith) (by linarith) w
  --> B : 90.23 * (0.999999 - 1.000001 * (∫ (x : Config 7), o x * p x) ^ 2) ≤ 1.000001 * QQ 47 o
  simp only [mul_comm (o _)] at B
  --> B : 90.23 * (0.999999 - 1.000001 * (∫ (x : Config 7), p x * o x) ^ 2) ≤ 1.000001 * QQ 47 o
  have C {u} (h:Ok u) (s:Sg (-1) u) (z) (t:ℝ) (k:4≤z ∧ z<7 ∧ 0<t) : lev z*(qN u/t^21)≤t^2*qT u/t^21-46*(t*qW u/t^21)+tt z*(t*qV u/t^21) := by
    obtain ⟨g,d⟩:=dilq h t k.2.2
    --> g : Ok (dil t u)
    --> d : qN (dil t u) = qN u / t ^ 21 ∧ qT (dil t u) = t ^ 2 * qT u / t ^ 21 ∧ qW (dil t u) = t * qW u / t ^ 21 ∧ qV (dil t u) = t * qV u / t ^ 21
    simpa only [d] using cert F g z k.2.1 (by omega) fun _=>s.dil t
  have V {u} (h:Ok u) (Z t:ℝ) (k:0<t) : 0≤t^2*qT u/t^21-Z*(t*qW u/t^21)+t*qV u/t^21-GE' Z*(qN u/t^21) := by
    obtain ⟨g,d⟩:=dilq h t k
    --> g : Ok (dil t u)
    --> d : qN (dil t u) = qN u / t ^ 21 ∧ qT (dil t u) = t ^ 2 * qT u / t ^ 21 ∧ qW (dil t u) = t * qW u / t ^ 21 ∧ qV (dil t u) = t * qV u / t ^ 21
    simpa only [QQ,enq _ g.1.trial,d] using Q0 F Z g
  have c1:=C ho so 4 1 (by norm_num); have c2:=C hp sp 5 (46/47) (by norm_num); have c3:=C hp sp 6 (46/47) (by norm_num)
  --> c1 : lev 4 * (qN o / 1 ^ 21) ≤ 1 ^ 2 * qT o / 1 ^ 21 - 46 * (1 * qW o / 1 ^ 21) + tt 4 * (1 * qV o / 1 ^ 21)
  --> c2 : lev 5 * (qN p / (46 / 47) ^ 21) ≤ (46 / 47) ^ 2 * qT p / (46 / 47) ^ 21 - 46 * (46 / 47 * qW p / (46 / 47) ^ 21) + tt 5 * (46 / 47 * qV p / (46 / 47) ^ 21)
  --> c3 : lev 6 * (qN p / (46 / 47) ^ 21) ≤ (46 / 47) ^ 2 * qT p / (46 / 47) ^ 21 - 46 * (46 / 47 * qW p / (46 / 47) ^ 21) + tt 6 * (46 / 47 * qV p / (46 / 47) ^ 21)
  have c4:=C ho so 6 1 (by norm_num)
  --> c4 : lev 6 * (qN o / 1 ^ 21) ≤ 1 ^ 2 * qT o / 1 ^ 21 - 46 * (1 * qW o / 1 ^ 21) + tt 6 * (1 * qV o / 1 ^ 21)
  have v1:=V ho 46 1.000001 (by norm_num); have v2:=V ho 46 0.999999 (by norm_num)
  --> v1 : 0 ≤ 1.000001 ^ 2 * qT o / 1.000001 ^ 21 - 46 * (1.000001 * qW o / 1.000001 ^ 21) + 1.000001 * qV o / 1.000001 ^ 21 - GE' 46 * (qN o / 1.000001 ^ 21)
  --> v2 : 0 ≤ 0.999999 ^ 2 * qT o / 0.999999 ^ 21 - 46 * (0.999999 * qW o / 0.999999 ^ 21) + 0.999999 * qV o / 0.999999 ^ 21 - GE' 46 * (qN o / 0.999999 ^ 21)
  have v3:=V hp 47 1.000001 (by norm_num); have v4:=V hp 47 0.999999 (by norm_num)
  --> v3 : 0 ≤ 1.000001 ^ 2 * qT p / 1.000001 ^ 21 - 47 * (1.000001 * qW p / 1.000001 ^ 21) + 1.000001 * qV p / 1.000001 ^ 21 - GE' 47 * (qN p / 1.000001 ^ 21)
  --> v4 : 0 ≤ 0.999999 ^ 2 * qT p / 0.999999 ^ 21 - 47 * (0.999999 * qW p / 0.999999 ^ 21) + 0.999999 * qV p / 0.999999 ^ 21 - GE' 47 * (qN p / 0.999999 ^ 21)
  have v5:=V hp 46 (46/47) (by norm_num)
  --> v5 : 0 ≤ (46 / 47) ^ 2 * qT p / (46 / 47) ^ 21 - 46 * (46 / 47 * qW p / (46 / 47) ^ 21) + 46 / 47 * qV p / (46 / 47) ^ 21 - GE' 46 * (qN p / (46 / 47) ^ 21)
  norm_num [lev,tt] at c1 c2 c3 c4 v1 v2 v3 v4 v5
  --> c1 : -(398832 / 125 * qN o) ≤ qT o - 46 * qW o + 13 / 10 * qV o
  --> c2 : -(168101 / 50 * (qN p / (82777911581884779619417251377053696 / 130033429462229783044185156533092847))) ≤ 2116 / 2209 * qT p / (82777911581884779619417251377053696 / 130033429462229783044185156533092847) - 46 * (46 / 47 * qW p / (82777911581884779619417251377053696 / 130033429462229783044185156533092847)) + 2 / 5 * (46 / 47 * qV p / (82777911581884779619417251377053696 / 130033429462229783044185156533092847))
  --> c3 : -(3249731 / 1000 * (qN p / (82777911581884779619417251377053696 / 130033429462229783044185156533092847))) ≤ 2116 / 2209 * qT p / (82777911581884779619417251377053696 / 130033429462229783044185156533092847) - 46 * (46 / 47 * qW p / (82777911581884779619417251377053696 / 130033429462229783044185156533092847)) + 46 / 47 * (46 / 47 * qV p / (82777911581884779619417251377053696 / 130033429462229783044185156533092847))
  --> c4 : -(3249731 / 1000 * qN o) ≤ qT o - 46 * qW o + 46 / 47 * qV o
  --> v5 : GE' 46 * (qN p / (82777911581884779619417251377053696 / 130033429462229783044185156533092847)) ≤ 2116 / 2209 * qT p / (82777911581884779619417251377053696 / 130033429462229783044185156533092847) - 46 * (46 / 47 * qW p / (82777911581884779619417251377053696 / 130033429462229783044185156533092847)) + 46 / 47 * qV p / (82777911581884779619417251377053696 / 130033429462229783044185156533092847)
  simp only [QQ,enq _ ho.1.trial,enq _ hp.1.trial] at A B q w
  --> A : … ≤ 1.000001 * (qT p - 46 * qW p + qV p - GE' 46 * qN p)
  --> B : … ≤ 1.000001 * (qT o - 47 * qW o + qV o - GE' 47 * qN o)
  --> q : qT o - 46 * qW o + qV o - GE' 46 * qN o ≤ 1e-18
  --> w : qT p - 47 * qW p + qV p - GE' 47 * qN p ≤ 1e-18
  obtain ⟨u1,u2⟩:=ups F
  --> u1 : GE' 46 ≤ -3243.218;  u2 : GE' 47 ≤ -3389.981
  have l1 : -4000≤GE' 46 := le_of_mul_le_mul_right (a:=qN o) (by linarith) (by linarith)
  have l2 : -4000≤GE' 47 := le_of_mul_le_mul_right (a:=qN p) (by linarith) (by linarith)
  have X (E N:ℝ) (a:-4000≤E) (b:E≤0) (c:N≤1) (d:1-1e-16≤N) : E≤E*N ∧ E*N≤E+1e-12 := by constructor <;> nlinarith only [a,b,c,d]
  obtain ⟨_,_⟩:=X _ (qN o) l1 (by linarith) (by linarith) (by linarith)
  --> left✝ : GE' 46 ≤ GE' 46 * qN o;  right✝ : GE' 46 * qN o ≤ GE' 46 + 1e-12
  obtain ⟨_,_⟩:=X _ (qN p) l1 (by linarith) (by linarith) (by linarith)
  --> left✝ : GE' 46 ≤ GE' 46 * qN p;  right✝ : GE' 46 * qN p ≤ GE' 46 + 1e-12
  obtain ⟨_,_⟩:=X _ (qN o) l2 (by linarith) (by linarith) (by linarith)
  --> left✝ : GE' 47 ≤ GE' 47 * qN o;  right✝ : GE' 47 * qN o ≤ GE' 47 + 1e-12
  obtain ⟨_,_⟩:=X _ (qN p) l2 (by linarith) (by linarith) (by linarith)
  --> left✝ : GE' 47 ≤ GE' 47 * qN p;  right✝ : GE' 47 * qN p ≤ GE' 47 + 1e-12
  have R : (0.979263:ℝ)≤(∫x,p x*o x)^2 := by linarith
  have t1:=ho.1; have t2:=hp.1; have t3:=he.1; have t4:=hf.1
  --> t1 : Test o;  t2 : Test p;  t3 : Test e;  t4 : Test f
  have I (c:ℝ) (h:c=1∨c= -1) : c*((∫x,lc 1 1 p f x*lc 1 1 o e x)-∫x,p x*o x)≤1e-7 := by
    have : ∫x,c*(lc 1 1 p f x*lc 1 1 o e x-p x*o x)≤∫x,(1e-8*(o x^2+p x^2)+1e8*(e x^2+f x^2)) := by
      unfold lc; refine integral_mono (by fun_prop) (by fun_prop) fun x=>?_
      --> x : Config 7  ⊢ c * ((1 * p x + 1 * f x) * (1 * o x + 1 * e x) - p x * o x) ≤ …
      have a:=sq_nonneg (o x-c*5e7*f x); have b:=sq_nonneg (p x-c*5e7*e x)
      --> a : 0 ≤ (o x - c * 5e7 * f x) ^ 2;  b : 0 ≤ (p x - c * 5e7 * e x) ^ 2
      rcases h with rfl|rfl <;> linarith only [a,b,sq_nonneg (e x+f x),sq_nonneg (e x-f x)]
    unfold lc at this ⊢
    --> this : ∫ (x : Config 7), c * ((1 * p x + 1 * f x) * (1 * o x + 1 * e x) - p x * o x) ≤ …
    --> ⊢ c * ((∫ (x : Config 7), (1 * p x + 1 * f x) * (1 * o x + 1 * e x)) - ∫ (x : Config 7), p x * o x) ≤ 1e-7
    simp (disch:=fun_prop) only [integral_add,integral_sub,integral_const_mul] at this
    --> this : c * ((∫ (a : Config 7), (1 * p a + 1 * f a) * (1 * o a + 1 * e a)) - ∫ (a : Config 7), p a * o a) ≤ 1e-8 * ((∫ (a : Config 7), o a ^ 2) + ∫ (a : Config 7), p a ^ 2) + 1e8 * ((∫ (a : Config 7), e a ^ 2) + ∫ (a : Config 7), f a ^ 2)
    unfold qN at n m ne nf; /-> n : (∫ (x : Config 7), o x ^ 2) + ∫ (x : Config 7), e x ^ 2 = 1;  ne : ∫ (x : Config 7), e x ^ 2 ≤ 1e-16;  m : (∫ (x : Config 7), p x ^ 2) + ∫ (x : Config 7), f x ^ 2 = 1;  nf : ∫ (x : Config 7), f x ^ 2 ≤ 1e-16 -/ linarith only [this,n,m,ne,nf]
  have i:=I 1 (by simp); have j:=I (-1) (by simp)
  --> i : 1 * ((∫ (x : Config 7), lc 1 1 p f x * lc 1 1 o e x) - ∫ (x : Config 7), p x * o x) ≤ 1e-7
  --> j : -1 * ((∫ (x : Config 7), lc 1 1 p f x * lc 1 1 o e x) - ∫ (x : Config 7), p x * o x) ≤ 1e-7
  generalize (∫x,lc 1 1 p f x*lc 1 1 o e x)=y at i j ⊢
  --> y : ℝ;  i : 1 * (y - ∫ (x : Config 7), p x * o x) ≤ 1e-7
  --> j : -1 * (y - ∫ (x : Config 7), p x * o x) ≤ 1e-7  ⊢ 0.97926 ≤ y ^ 2
  generalize (∫x,p x*o x)=x at i j R
  --> x : ℝ;  i : 1 * (y - x) ≤ 1e-7;  j : -1 * (y - x) ≤ 1e-7;  R : 0.979263 ≤ x ^ 2
  have : (y-x)^2≤1e-14 := by nlinarith only [i,j]
  linarith only [this,R,sq_nonneg (x+1e7*(y-x))]
end
lemma final (F:AF) : 0.97926≤quantity ∧ quantity≤1 := by
  have X (Z) (e:ℝ) (h:0<e) : ∃u,(Sy Z).IsState u ∧ (Sy Z).energy u≤(Sy Z).groundEnergy+e := by
    by_contra! H
    --> H : ∀ (u : (Fin 7 → Space) → ℝ), (Sy Z).IsState u → (Sy Z).groundEnergy + e < (Sy Z).energy u
    --> ⊢ False
    have := (reg F Z).le_groundEnergy_iff_states.2 fun u s=>(H u s).le
    --> this : (Sy Z).groundEnergy + e ≤ (Sy Z).groundEnergy
    linarith
  have S (s:Set ℝ) (a:0.97926∈s) (b:∀x∈s,x≤1) : 0.97926≤ sSup s ∧ sSup s≤1 := ⟨le_csSup ⟨1,b⟩ a,csSup_le ⟨_,a⟩ b⟩
  refine S _ ⟨1e-18,by norm_num,fun u v s r a b=>fin7 F s r a b⟩ ?_
  --> ⊢ ∀ x ∈ {a | ∃ ε > 0, ∀ (ψ φ : (Fin 7 → Space) → ℝ), before.IsState ψ → after.IsState φ → before.energy ψ ≤ before.groundEnergy + ε → after.energy φ ≤ after.groundEnergy + ε → a ≤ (fun ψ φ => (∫ (x : Fin 7 → Space), φ x * ψ x) ^ 2) ψ φ}, x ≤ 1
  rintro x ⟨e,h,H⟩
  --> x e : ℝ;  h : e > 0
  --> H : ∀ (ψ φ : (Fin 7 → Space) → ℝ), before.IsState ψ → after.IsState φ → before.energy ψ ≤ before.groundEnergy + e → after.energy φ ≤ after.groundEnergy + e → x ≤ (fun ψ φ => (∫ (x : Fin 7 → Space), φ x * ψ x) ^ 2) ψ φ
  obtain ⟨u,s,a⟩:=X 46 e h; obtain ⟨v,r,b⟩:=X 47 e h
  --> u : (Fin 7 → Space) → ℝ;  s : (Sy 46).IsState u;  a : (Sy 46).energy u ≤ (Sy 46).groundEnergy + e
  --> v : (Fin 7 → Space) → ℝ;  r : (Sy 47).IsState v;  b : (Sy 47).energy v ≤ (Sy 47).groundEnergy + e
  have := cauchy_schwarz (μ:=volume) (Test.memLp ⟨r.1,r.2.1⟩) (Test.memLp ⟨s.1,s.2.1⟩)
  --> this : (∫ (x : Fin 7 → Space), v x * u x) ^ 2 ≤ (∫ (x : Fin 7 → Space), v x ^ 2) * ∫ (x : Fin 7 → Space), u x ^ 2
  rw [s.2.2.2,r.2.2.2,mul_one] at this
  --> this : (∫ (x : Fin 7 → Space), v x * u x) ^ 2 ≤ 1
  exact (H u v s r a b).trans this
theorem main : Facts → Claim (0.97926) ∧ ¬Claim (1.00000000000000000001) := fun h=>by
  --> ⊢ Claim 0.97926 ∧ ¬Claim 1.00000000000000000001
  have := final ⟨h.NB,h.NC,h.ND⟩
  --> this : 0.97926 ≤ quantity ∧ quantity ≤ 1
  exact ⟨this.1,by unfold Claim; /-> ⊢ ¬1.00000000000000000001 ≤ quantity -/ linarith [this.2]⟩
end
end
```
